# Energy of the molecule C₂H₆N₂O (SMILES C=C(N)ON): bounds proved in Lean

## Problem

I want rigorous lower and upper bounds on the ground-state energy of the molecule C₂H₆N₂O (SMILES C=C(N)ON), in hartree. It has 40 electrons, whose total spin is free. The Hamiltonian is the nonrelativistic Coulomb one, with fixed point nuclei, and the energy includes their repulsion. The Lean file below gives their positions in bohr.

## Result

The exact value is between -290.608 and -262.9625. The bounds differ by 9.5% of the size of the lower one.

## The claim in Lean 4

```lean
import Mathlib

open MeasureTheory

abbrev Space := EuclideanSpace ℝ (Fin 3)

/-- `N` quantum particles: their masses, their potential energy, and a condition on their wave function. -/
structure Particles (N : ℕ) where
  mass : Fin N → ℝ
  potential : (Fin N → Space) → ℝ
  Allowed : ((Fin N → Space) → ℝ) → Prop

def Particles.IsState {N : ℕ} (S : Particles N) (ψ : (Fin N → Space) → ℝ) : Prop :=
  ContDiff ℝ (⊤ : ℕ∞) ψ ∧ HasCompactSupport ψ ∧ S.Allowed ψ ∧ ∫ x, ψ x ^ 2 = 1

noncomputable def kinetic {N : ℕ} (mass : Fin N → ℝ) (ψ : (Fin N → Space) → ℝ)
    (x : Fin N → Space) : ℝ :=
  ∑ i, ∑ k, fderiv ℝ ψ x (Pi.single i (EuclideanSpace.single k 1)) ^ 2 / (2 * mass i)

noncomputable def Particles.energy {N : ℕ} (S : Particles N) (ψ : (Fin N → Space) → ℝ) : ℝ :=
  ∫ x, (kinetic S.mass ψ x + S.potential x * ψ x ^ 2)

noncomputable def Particles.groundEnergy {N : ℕ} (S : Particles N) : ℝ :=
  sInf (S.energy '' {ψ | S.IsState ψ})

/-- The Pauli principle for electrons, of which the first `up` have spin up and the rest spin down. -/
def Pauli {N : ℕ} (up : ℕ) (ψ : (Fin N → Space) → ℝ) : Prop :=
  ∀ i j : Fin N, i ≠ j → (i.val < up ↔ j.val < up) → ∀ x, ψ (x ∘ Equiv.swap i j) = -ψ x

/-- The Coulomb energy of electrons at `x`, among nuclei given as (charge, position). -/
noncomputable def coulomb {N : ℕ} (nuclei : List (ℝ × Space)) (x : Fin N → Space) : ℝ :=
  ∑ i, ((∑ j ∈ Finset.Iio i, 1 / ‖x i - x j‖) - (nuclei.map fun n => n.1 / ‖x i - n.2‖).sum)

/-- The Coulomb repulsion of the nuclei, with each pair counted once. -/
noncomputable def nuclearRepulsion : List (ℝ × Space) → ℝ
  | [] => 0
  | n :: rest => (rest.map fun m => n.1 * m.1 / ‖n.2 - m.2‖).sum + nuclearRepulsion rest

/-- `N` electrons, `up` of them with spin up, among fixed nuclei. -/
noncomputable def molecule (N up : ℕ) (nuclei : List (ℝ × Space)) : Particles N where
  mass _ := 1
  potential x := coulomb nuclei x + nuclearRepulsion nuclei
  Allowed := Pauli up

/-- The same particles, with a further condition on their wave function. -/
def Particles.restrict {N : ℕ} (S : Particles N) (P : ((Fin N → Space) → ℝ) → Prop) : Particles N :=
  { S with Allowed := fun ψ => S.Allowed ψ ∧ P ψ }

/-- The same particles, with `V` added to their potential energy. -/
def Particles.perturb {N : ℕ} (S : Particles N) (V : (Fin N → Space) → ℝ) : Particles N :=
  { S with potential := fun x => S.potential x + V x }

/-- The energy levels, by the min-max principle. They are counted from 0, with multiplicity. -/
noncomputable def Particles.level {N : ℕ} (S : Particles N) (k : ℕ) : ℝ :=
  sInf {E | ∃ ψ : Fin (k + 1) → (Fin N → Space) → ℝ, ∀ c : Fin (k + 1) → ℝ, ∑ a, c a ^ 2 = 1 →
    S.IsState (∑ a, c a • ψ a) ∧ S.energy (∑ a, c a • ψ a) ≤ E}

noncomputable def mean {N : ℕ} (f ψ : (Fin N → Space) → ℝ) : ℝ :=
  ∫ x, f x * ψ x ^ 2

/-- The value of `A` in the ground state, or its least value if there are several: the lower limit of
`A ψ` as the energy of `ψ` tends to the lowest. -/
noncomputable def Particles.groundValue {N : ℕ} (S : Particles N) (A : ((Fin N → Space) → ℝ) → ℝ) : ℝ :=
  sSup {a | ∃ ε > 0, ∀ ψ, S.IsState ψ → S.energy ψ ≤ S.groundEnergy + ε → a ≤ A ψ}

noncomputable def nuclei : List (ℝ × Space) :=
  [(6, !₂[0.088, 1.284, 3.263]), (6, !₂[-0.027, 0.045, 1.077]), (7, !₂[-0.164, -2.545, 0.797]),
   (8, !₂[-0.192, 1.453, -1.111]), (7, !₂[0.189, 0.032, -3.383]), (1, !₂[0.068, 3.307, 3.304]),
   (1, !₂[0.123, 0.281, 5.022]), (1, !₂[0.542, -3.533, 2.261]), (1, !₂[0.43, -3.138, -0.921]),
   (1, !₂[-1.526, -0.044, -4.26]), (1, !₂[1.358, 1.125, -4.45])]

noncomputable def quantity : ℝ :=
  (molecule 40 20 nuclei).groundEnergy

def Claim (bound : ℝ) : Prop :=
  bound ≤ quantity
```

## Numerical facts

These assertions were checked in ball arithmetic. The proof assumes them, as the proposition `Facts` about exact real numbers, with their definitions in the namespace `Numerics`. A body of `...` stands for an array in the certificate.

```python
# Left out here: 87 repetitive lines, which define qm_gauss_derivative, qm_gauss_coefficient, qm_boys_down, qm_hermite_coulomb, qm_expansion, qm_product, qm_overlap, qm_slopes, qm_triple, qm_cell, qm_below_gaussian, qm_below_shell and more.

def nZ(a: Nat) -> Real:
    return real(6) if a == 0 else real(6) if a == 1 else real(7) if a == 2 else real(8) if a == 3 else real(7) if a == 4 else real(1)
def nX0(a: Nat, k: Nat) -> Real:
    return (real(0.088) if k == 0 else real(1.284) if k == 1 else real(3.263)) if a == 0 else (real(-0.027) if k == 0 else real(0.045) if k == 1 else real(1.077)) if a == 1 else (real(-0.164) if k == 0 else real(-2.545) if k == 1 else real(0.797)) if a == 2 else (real(-0.192) if k == 0 else real(1.453) if k == 1 else real(-1.111)) if a == 3 else (real(0.189) if k == 0 else real(0.032) if k == 1 else real(-3.383)) if a == 4 else (real(0.068) if k == 0 else real(3.307) if k == 1 else real(3.304)) if a == 5 else (real(0.123) if k == 0 else real(0.281) if k == 1 else real(5.022)) if a == 6 else (real(0.542) if k == 0 else real(-3.533) if k == 1 else real(2.261)) if a == 7 else (real(0.43) if k == 0 else real(-3.138) if k == 1 else real(-0.921)) if a == 8 else (real(-1.526) if k == 0 else real(-0.044) if k == 1 else real(-4.26)) if a == 9 else (real(1.358) if k == 0 else real(1.125) if k == 1 else real(-4.45)) if a == 10 else real(0)
@table(11, 3)
def nX(a: Nat, k: Nat) -> Real:
    return nX0(a, k)
@table(11, 11)
def nD(a: Nat, b: Nat) -> Real:
    return sum((nX(a, k) - nX(b, k)) ** 2 for k in range(3))
Enuc = sum(nZ(a) * nZ(b) / sqrt(nD(a, b)) for a in range(11) for b in range(a))
def vol(p: Real) -> Real:
    return sqrt(pi / p) ** 3
def ovl(a: Real, b: Real, d: Real) -> Real:
    return exp(-(a * b / (a + b)) * d) * vol(a + b)
def kinf(m: Real, d: Real) -> Real:
    return m * (3 - 2 * m * d)
def lapf(m: Real, d: Real) -> Real:
    return m ** 2 * (15 - 20 * m * d + 4 * (m * d) ** 2)
def lof(h: Nat) -> Nat:
    return 0 if h == 0 else 1 if h < 4 else 2
def harm(h: Nat, x: Real, y: Real, z: Real) -> Real:
    return 1 if h == 0 else x if h == 1 else y if h == 2 else z if h == 3 else sqrt(3) * x * y if h == 4 else sqrt(3) * x * z if h == 5 else sqrt(3) * y * z if h == 6 else sqrt(3) / 2 * (x * x - y * y) if h == 7 else z * z - (x * x + y * y) / 2
def hnorm(l: Nat, p: Real) -> Real:
    return vol(p) * (1 if l == 0 else 1 / (2 * p) if l == 1 else 3 / (4 * p ** 2))
def rnorm(l: Nat, p: Real) -> Real:
    return vol(p) * (1 if l == 0 else 15 / (4 * p ** 2) if l == 1 else 945 / (16 * p ** 4))
def rpol(l: Nat, d: Real, s: Real) -> Real:
    return 1 if l == 0 else d + 3 * s if l == 1 else d ** 2 + 10 * d * s + 15 * s ** 2
assert 0 < Enuc

def d_N() -> Nat: ...
def d_nP() -> Nat: ...
def d_nE() -> Nat: ...
def d_nV() -> Nat: ...
def d_nv() -> Nat: ...
def d_npc() -> Nat: ...
def d_pc(i: Nat, j: Nat) -> Nat: ...
def d_p1(i: Nat) -> Nat: ...
def d_p2(i: Nat) -> Nat: ...
def d_cl(i: Nat) -> Nat: ...
def d_vI(i: Nat) -> Nat: ...
def d_vA(i: Nat) -> Nat: ...
def d_M() -> Nat: ...
def d_nm() -> Nat: ...
def d_EX(i: Nat) -> Real: ...
def d_bR(i: Nat, j: Nat) -> Real: ...
def d_va(i: Nat) -> Real: ...
def d_vc(i: Nat) -> Real: ...
def d_Pg(i: Nat, j: Nat) -> Real: ...
def d_Ph(i: Nat, j: Nat) -> Real: ...
def d_kap() -> Real: ...
def d_ms() -> Real: ...
def d_aa() -> Real: ...
def d_dl() -> Real: ...
def d_mesh(i: Nat) -> Real: ...
@table(d_N())
def bE(i: Nat) -> Real:
    return d_EX(d_cl(i))
@table(d_nV())
def vE(k: Nat) -> Real:
    return d_va(d_vI(k))
@table(d_npc())
def pE(c: Nat) -> Real:
    return d_EX(d_p1(c)) + d_EX(d_p2(c))
assert all(0 < bE(i) for i in range(d_N()))
assert all(0 < vE(k) and d_vA(k) < 11 for k in range(d_nV()))
assert all(pE(d_pc(d_cl(i), d_cl(j))) == bE(i) + bE(j) for i in range(d_N()) for j in range(d_N()))
assert d_M() <= d_nP() and 0 < d_kap() and 0 < d_aa() and 0 < d_dl() and 0 < d_nm() and d_mesh(0) == 0 and d_mesh(d_nm()) == 0
def bD(i: Nat, j: Nat) -> Real:
    return sum((d_bR(i, k) - d_bR(j, k)) ** 2 for k in range(3))
def bM(i: Nat, j: Nat) -> Real:
    return bE(i) * bE(j) / (bE(i) + bE(j))
def bP(i: Nat, j: Nat, k: Nat) -> Real:
    return (bE(i) * d_bR(i, k) + bE(j) * d_bR(j, k)) / (bE(i) + bE(j))
@table(d_N(), 11)
def bX(i: Nat, a: Nat) -> Real:
    return sum((d_bR(i, k) - nX(a, k)) ** 2 for k in range(3))
@table(d_npc(), d_nV())
def w1(c: Nat, k: Nat) -> Real:
    return d_vc(k) * vol(pE(c) + vE(k))
def w2(c: Nat, k: Nat, e: Nat) -> Real:
    return -(pE(c) * vE(k)) / (pE(c) + vE(k) + d_va(e))
@table(d_nE(), d_nE(), d_nv(), d_nv())
def wU(b: Nat, a: Nat, f: Nat, e: Nat) -> Real:
    return -(d_EX(a) * d_va(f)) / (d_EX(a) + d_EX(b) + d_va(f) + d_va(e))
@table(d_npc(), d_nV(), d_nV())
def w3(c: Nat, k: Nat, l: Nat) -> Real:
    q = pE(c) + vE(k) + vE(l)
    return 0 if k < l else (real(1) if k == l else real(2)) * d_vc(k) * d_vc(l) * vol(q) * exp(-(vE(k) * vE(l)) / q * nD(d_vA(k), d_vA(l)))
def mS(i: Nat, j: Nat) -> Real:
    return ovl(bE(i), bE(j), bD(i, j))
def fV(i: Nat, j: Nat, t: Nat) -> Real:
    c = d_pc(d_cl(i), d_cl(j))
    @table(3)
    def P(k: Nat) -> Real:
        return bP(i, j, k)
    @table(11)
    def D(a: Nat) -> Real:
        return sum((P(k) - nX(a, k)) ** 2 for k in range(3))
    z = pE(c)
    e = z * sum((P(k) - d_bR(i, k)) ** 2 for k in range(3)) + 3 / 2
    def T(k: Nat) -> Real:
        q = z + vE(k)
        y = z * vE(k) / q * D(d_vA(k))
        return w1(c, k) * exp(-y) * (1 if t == 0 else bE(i) * (3 - 2 * bE(i) * (e + vE(k) * bX(i, d_vA(k)) - y) / q))
    return exp(-bM(i, j) * bD(i, j)) * sum(T(k) for k in range(d_nV()))
@table(d_N(), d_N())
def tV(i: Nat, j: Nat) -> Real:
    return 0 if i < j else fV(i, j, 0)
@table(d_nE(), d_N(), d_nV(), d_nv())
def wX(b: Nat, i: Nat, k: Nat, e: Nat) -> Real:
    return exp(wU(b, d_cl(i), d_vI(k), e) * bX(i, d_vA(k)))
def fW(i: Nat, j: Nat) -> Real:
    c = d_pc(d_cl(i), d_cl(j))
    z = -bE(j) / (bE(i) + bE(j)) * bD(i, j)
    @table(d_nv(), d_nv())
    def y(f: Nat, e: Nat) -> Real:
        return exp(wU(d_cl(j), d_cl(i), f, e) * z)
    @table(d_nV(), d_nv())
    def x(k: Nat, e: Nat) -> Real:
        return wX(d_cl(j), i, k, e) * wX(d_cl(i), j, k, e) * y(d_vI(k), e)
    return exp(-bM(i, j) * bD(i, j)) * sum(sum(w3(c, k, l) * x(k, d_vI(l)) * x(l, d_vI(k)) for l in range(k + 1)) for k in range(d_nV()))
@table(d_N(), d_N())
def tW(i: Nat, j: Nat) -> Real:
    return 0 if i < j else fW(i, j)
@table(d_N(), d_N())
def tL(i: Nat, j: Nat) -> Real:
    return fV(i, j, 1)
def gram0(s: Nat, t: Nat, i: Nat, j: Nat) -> Real:
    return (mS(i, j) if t == 0 else kinf(bM(i, j), bD(i, j)) * mS(i, j) if t == 1 else (tV(j, i) if i < j else tV(i, j))) if s == 0 else (lapf(bM(i, j), bD(i, j)) * mS(i, j) if t == 1 else tL(i, j)) if s == 1 else (tW(j, i) if i < j else tW(i, j))
@table(3, 3, d_N(), d_N())
def gram(s: Nat, t: Nat, i: Nat, j: Nat) -> Real:
    return gram0(s, t, i, j) if s <= t else gram0(t, s, j, i)

def d_TT(i: Nat, j: Nat) -> Real: ...
@table(d_nP(), 3, d_N())
def Pc(k: Nat, s: Nat, i: Nat) -> Real:
    return ((d_kap() if s == 0 else real(2) if s == 1 else real(0)) if k < d_M() else (real(1) if s == 0 else real(0))) * d_Pg(k, i)
@table(d_nP(), 3, d_N())
def GP(k: Nat, t: Nat, j: Nat) -> Real:
    return sum(sum(Pc(k, s, i) * gram(t, s, j, i) for i in range(d_N())) for s in range(2 if k < d_M() else 1))
@table(d_nP(), d_nP())
def PP(k: Nat, l: Nat) -> Real:
    return sum(sum(Pc(l, t, j) * GP(k, t, j) for j in range(d_N())) for t in range(3))
@table(d_nP(), d_nP())
def PH(k: Nat, l: Nat) -> Real:
    return sum(d_Ph(l, j) * GP(k, 0, j) for j in range(d_N()))
@table(d_nP(), 3, d_N())
def R0(k: Nat, s: Nat, i: Nat) -> Real:
    return (d_ms() if s == 0 else real(1)) * d_Ph(k, i) - Pc(k, s, i)
def Rc(k: Nat, s: Nat, i: Nat) -> Real:
    return (d_ms() if s == 0 else real(1)) * d_Ph(k, i) + d_aa() * sum(PH(j, k) * Pc(j, s, i) for j in range(d_M())) - Pc(k, s, i)
@table(d_nP(), 3, d_N())
def GR(k: Nat, t: Nat, j: Nat) -> Real:
    return sum(sum(R0(k, s, i) * gram(t, s, j, i) for i in range(d_N())) for s in range(3))
@table(d_nP(), d_M())
def RP(k: Nat, l: Nat) -> Real:
    return sum(sum(Pc(l, t, j) * GR(k, t, j) for j in range(d_N())) for t in range(3))
@table(d_nP(), d_M())
def RQ(k: Nat, l: Nat) -> Real:
    return RP(k, l) + d_aa() * sum(PH(j, k) * PP(j, l) for j in range(d_M()))
@table(d_nP(), d_nP())
def CC(k: Nat, l: Nat) -> Real:
    return PH(k, l) - (sum(d_Ph(l, j) * GR(k, 0, j) for j in range(d_N())) + d_aa() * sum(PH(j, k) * PH(j, l) for j in range(d_M()))) + 1 / d_dl() * (sum(sum(R0(l, t, j) * GR(k, t, j) for j in range(d_N())) for t in range(3)) + d_aa() * sum(PH(j, k) * RP(l, j) for j in range(d_M())) + d_aa() * sum(PH(j, l) * RQ(k, j) for j in range(d_M())))
@table(d_nP(), d_nP())
def CT(b: Nat, i: Nat) -> Real:
    return sum(CC(i, j) * d_TT(b, j) for j in range(d_nP()))
@table(d_nP(), d_nP())
def YY(a: Nat, b: Nat) -> Real:
    return 2 * d_TT(a, b) - sum(d_TT(a, i) * CT(b, i) for i in range(d_nP())) - ((d_aa() if a < d_M() else real(0)) if a == b else real(0))
assert 0 < d_nP()

def d_nc() -> Nat: ...
def d_nl() -> Nat: ...
def d_nn() -> Nat: ...
def d_k0(i: Nat, j: Nat) -> Nat: ...
def d_kn(i: Nat, j: Nat) -> Nat: ...
def d_ax(i: Nat) -> Nat: ...
def d_ch(i: Nat, j: Nat) -> Nat: ...
def d_iv(i: Nat, j: Nat) -> Nat: ...
def d_ni() -> Nat: ...
def d_KK() -> Nat: ...
def d_ko() -> Nat: ...
def d_nt() -> Nat: ...
def d_nh() -> Nat: ...
def d_hy(i: Nat) -> Real: ...
def d_dd() -> Real: ...
def d_eta() -> Real: ...
def d_Lam() -> Real: ...
def d_lo(i: Nat, j: Nat) -> Real: ...
def d_hi(i: Nat, j: Nat) -> Real: ...
def d_cw(i: Nat) -> Real: ...
def d_cv(i: Nat, j: Nat) -> Real: ...
def d_il(i: Nat) -> Real: ...
def d_ih(i: Nat) -> Real: ...
def d_vo(i: Nat) -> Real: ...
def d_ht(i: Nat) -> Real: ...
def d_hw(i: Nat) -> Real: ...
def d_hm(i: Nat) -> Real: ...
def vcA(a: Nat, k: Nat) -> Real:
    return d_vc(k) if d_vA(k) == a else 0
def vP(a: Nat, r: Real, R: Real, k: Nat) -> Real:
    return qm_below_poles(d_hy(a), 0, 6, r, R, k) + sum(qm_below_gaussian(vcA(a, j), vE(j), 6, r, R, k) for j in range(d_nV()))
@table(11, d_nm())
def vlo(a: Nat, i: Nat) -> Real:
    return vP(a, d_mesh(i), d_mesh(i + 1), 0) + sum(min(0, vP(a, d_mesh(i), d_mesh(i + 1), k + 1)) for k in range(6))
assert all(0 < d_hy(a) for a in range(11)) and all(0 < d_kn(i, a) and 0 <= d_mesh(d_k0(i, a)) and 0 <= d_mesh(d_k0(i, a) + d_kn(i, a)) and (d_mesh(d_k0(i, a)) == 0 or d_mesh(d_k0(i, a)) ** 2 <= sum(max(0, max(d_lo(i, k) - nX(a, k), nX(a, k) - d_hi(i, k))) ** 2 for k in range(3))) and sum(max(d_hi(i, k) - nX(a, k), nX(a, k) - d_lo(i, k)) ** 2 for k in range(3)) <= d_mesh(d_k0(i, a) + d_kn(i, a)) ** 2 and all(d_cv(i, a) <= vlo(a, d_k0(i, a) + j) for j in range(d_kn(i, a))) for i in range(d_nl()) for a in range(11))
assert all(0 <= sum(d_cv(i, a) for a in range(11)) + d_dd() + d_aa() * (d_cw(i) if i < d_nc() else 0) for i in range(d_nl()))
assert all(i < d_nl() or (d_ch(i, 0) < i and d_ch(i, 1) < i and d_ax(i) < 3 and all(d_lo(d_ch(i, 0), k) == d_lo(i, k) and d_hi(d_ch(i, 1), k) == d_hi(i, k) and d_hi(d_ch(i, 0), k) == (d_lo(d_ch(i, 1), k) if k == d_ax(i) else d_hi(i, k)) and (k == d_ax(i) or d_lo(d_ch(i, 1), k) == d_lo(i, k)) for k in range(3))) for i in range(d_nn()))
assert 0 < d_nn() and d_ko() < d_nm() and 0 <= d_mesh(d_ko()) and 0 <= sum(d_vo(a) for a in range(11)) + d_dd() and all(d_lo(d_nn() - 1, k) + d_mesh(d_ko()) < nX(a, k) and nX(a, k) + d_mesh(d_ko()) < d_hi(d_nn() - 1, k) for a in range(11) for k in range(3)) and all(d_vo(a) <= vlo(a, d_ko() + j) for a in range(11) for j in range(d_nm() - d_ko()))
assert all(0 < d_cw(i) and all(-16 <= d_lo(i, k) and d_lo(i, k) < d_hi(i, k) and d_hi(i, k) <= 16 and d_lo(i, k) == d_il(d_iv(i, k)) and d_hi(i, k) == d_ih(d_iv(i, k)) and d_cw(i) * (d_hi(i, k) - d_lo(i, k)) ** 2 <= d_eta() * pi ** 2 for k in range(3)) for i in range(d_nc()))
assert all(d_hi(i, 0) <= d_lo(j, 0) or d_hi(i, 1) <= d_lo(j, 1) or d_hi(i, 2) <= d_lo(j, 2) or d_hi(j, 0) <= d_lo(i, 0) or d_hi(j, 1) <= d_lo(i, 1) or d_hi(j, 2) <= d_lo(i, 2) for i in range(d_nc()) for j in range(i))
EE = (d_KK() * pi / 32) ** 2 + d_kap()
def hP(r: Real, R: Real, k: Nat) -> Real:
    return qm_below_power(-1, 2, 6, r, R, k) + sum(qm_below_gaussian(d_hw(q), d_ht(q), 6, r, R, k) for q in range(d_nt()))
assert 0 < d_nh() and 0 < d_hm(0) and d_hm(0) ** 2 <= d_kap() and d_hm(d_nh()) == 0 and all(0 <= d_ht(q) for q in range(d_nt())) and all(-(1 / EE) <= hP(d_hm(i), d_hm(i + 1), 0) + sum(min(0, hP(d_hm(i), d_hm(i + 1), k + 1)) for k in range(6)) for i in range(d_nh()))
assert 0 < d_eta() and 0 < d_Lam() and d_aa() * (1 + d_eta()) + 4 * sum(d_hy(a) for a in range(11)) <= 1 / 2 and d_dl() + d_dd() + d_aa() * d_kap() <= d_ms()
assert psd(d_M(), lambda i, j: (d_Lam() - 1 if i == j else 0) - sum(d_Pg(j, k) * GP(i, 0, k) for k in range(d_N())))
def cosI(m: Nat, a: Real, b: Real) -> Real:
    return (b - a) / sqrt(32) if m == 0 else sqrt(2) / sqrt(32) * (sin(m * (pi / 32 * (b + 16))) - sin(m * (pi / 32 * (a + 16)))) / (m * pi / 32)
@table(d_ni(), d_KK())
def cI(i: Nat, m: Nat) -> Real:
    return cosI(m, d_il(i), d_ih(i))
@table(d_nt(), d_ni(), d_KK())
def cJ(q: Nat, i: Nat, m: Nat) -> Real:
    return exp(-d_ht(q) * (m * pi / 32) ** 2) * cI(i, m)
@table(d_ni(), d_ni(), d_nt())
def cH(i: Nat, j: Nat, q: Nat) -> Real:
    return 0 if i < j else sum(cJ(q, i, m) * cI(j, m) for m in range(d_KK()))
@table(d_nt())
def cW(q: Nat) -> Real:
    return d_hw(q) * exp(-d_ht(q) * d_kap())
@table(3, d_ni(), d_N())
def cE(k: Nat, i: Nat, p: Nat) -> Real:
    return sqrt(pi) / (2 * sqrt(bE(p))) * (erf(sqrt(bE(p)) * (d_ih(i) - d_bR(p, k))) - erf(sqrt(bE(p)) * (d_il(i) - d_bR(p, k))))
@table(d_nc(), d_N())
def cG(i: Nat, p: Nat) -> Real:
    return prod(cE(k, d_iv(i, k), p) for k in range(3))
@table(d_nc(), d_M())
def cU(i: Nat, j: Nat) -> Real:
    return sum(d_Pg(j, p) * cG(i, p) for p in range(d_N()))
def cV(i: Nat) -> Real:
    return prod(d_hi(i, k) - d_lo(i, k) for k in range(3))
assert psd(d_nc(), lambda i, j: (1 / (d_cw(i) / cV(i)) if i == j else 0) + 1 / d_Lam() * sum(cU(i, k) * cU(j, k) for k in range(d_M())) - ((cV(i) / EE if i == j else 0) + sum(cW(q) * prod(cH(max(d_iv(i, k), d_iv(j, k)), min(d_iv(i, k), d_iv(j, k)), q) for k in range(3)) for q in range(d_nt()))))

def cvc(t: Real, l: Nat, e: Real) -> Real:
    return (2 * t / (e + 2 * t)) ** l * vol(e + 2 * t)
def cve(t: Real, e: Real) -> Real:
    return e * (2 * t) / (e + 2 * t)
assert 0 < cve(1, 1)

def d_dn(i: Nat, j: Nat) -> Nat: ...
def d_nk() -> Nat: ...
def d_tg(i: Nat) -> Real: ...
def d_tl(i: Nat) -> Real: ...
def d_Dg(i: Nat) -> Real: ...
def d_Dl(i: Nat) -> Real: ...
def d_be(i: Nat, j: Nat) -> Real: ...
def d_ga(i: Nat, j: Nat) -> Real: ...
def d_ra(i: Nat, j: Nat) -> Real: ...
def d_fc(i: Nat, j: Nat, k: Nat) -> Real: ...
def d_fe(i: Nat, j: Nat, k: Nat) -> Real: ...
def d_gq(i: Nat, j: Nat, k: Nat) -> Real: ...
def d_lq(i: Nat, j: Nat, k: Nat) -> Real: ...
def d_mq(i: Nat, j: Nat, k: Nat, m: Nat) -> Real: ...
def d_km(i: Nat) -> Real: ...
def d_he(i: Nat) -> Real: ...
def d_v0(i: Nat) -> Real: ...
def d_th() -> Real: ...
def Tg(b: Nat) -> Real:
    return exp(d_tg(b))
def Tl(b: Nat) -> Real:
    return exp(d_tl(b))
def Dg(b: Nat) -> Real:
    return exp(d_Dg(b))
def Dl(b: Nat) -> Real:
    return exp(d_Dl(b))
def Be(b: Nat, i: Nat) -> Real:
    return exp(d_be(b, i))
def Ga(b: Nat, i: Nat) -> Real:
    return exp(d_ga(b, i))
def Ra(b: Nat, i: Nat) -> Real:
    return exp(d_ra(b, i))
def rad(m: Nat) -> Nat:
    return 3 * lof(m // 3) + m % 3
def fm(k: Nat) -> Real:
    return k / 100 if k < 450 else 0
def fP(a: Nat, b: Nat, s: Nat, r: Real, R: Real, k: Nat) -> Real:
    return sum(qm_below_gaussian((-1) ** s * d_fc(a, b, j), Be(b, j), 6, r, R, k) for j in range(7))
@table(5, 5, 2, 450)
def flo(a: Nat, b: Nat, s: Nat, i: Nat) -> Real:
    return fP(a, b, s, fm(i), fm(i + 1), 0) + sum(min(0, fP(a, b, s, fm(i), fm(i + 1), k + 1)) for k in range(6))
assert all(-d_fe(a, b, k) <= flo(a, b, s, k + i) for a in range(5) for b in range(5) for k in range(450) for s in range(2) for i in range(450 - k))
assert all(d_dn(a, c) == 0 or (d_dn(a, c) / 100) ** 2 <= nD(a, c) for a in range(5) for c in range(5))
assert all(sum(d_fe(c, b, min(449, max(k, d_dn(a, c) - k - 1))) ** 2 for c in range(5)) <= 1 for a in range(5) for b in range(5) for k in range(450))
def kP(r: Real, R: Real, k: Nat) -> Real:
    return qm_below_poles(0, 1, 6, r, R, k) + sum(qm_below_gaussian(-(Dg(b) * vol(4 * Tg(b))), Tg(b), 6, r, R, k) for b in range(26)) + sum(qm_below_gaussian(-(Dl(b) * vol(4 * Tl(b))), Tl(b), 6, r, R, k) for b in range(5))
assert 0 < d_nk() and d_km(0) == 0 and d_km(d_nk()) == 0 and all(-0.000000001 <= kP(d_km(i), d_km(i + 1), 0) + sum(min(0, kP(d_km(i), d_km(i + 1), k + 1)) for k in range(6)) for i in range(d_nk()))
assert all(psd(27, lambda m, n: (real(1) if m == n else real(0)) - sum(Dl(b) * (sum(d_mq(a, rad(m), b, i) * sum(d_mq(a, rad(n), b, j) * hnorm(lof(m // 3), Ra(b, i) + Ra(b, j)) for j in range(6)) for i in range(6)) if m // 3 == n // 3 else 0) for b in range(5))) for a in range(5))
@table(11, 26 * 4)
def c1(a: Nat, p: Nat) -> Real:
    return Dg(p // 4) * (d_gq(p // 4, a, p % 4) * cvc(Tg(p // 4), 0, Ga(p // 4, p % 4)))
@table(26 * 4)
def e1(p: Nat) -> Real:
    return cve(Tg(p // 4), Ga(p // 4, p % 4))
@table(5, 210)
def c2(a: Nat, p: Nat) -> Real:
    return Dl(p // 42) * (d_fc(a, p // 42, p % 42 // 6) * (d_lq(a, p // 42, p % 42 % 6) * cvc(Tl(p // 42), 0, Ra(p // 42, p % 42 % 6))))
@table(210)
def e2(p: Nat) -> Real:
    return Be(p // 42, p % 42 // 6) + cve(Tl(p // 42), Ra(p // 42, p % 42 % 6))
@table(5, 245)
def c3(a: Nat, p: Nat) -> Real:
    return -Dl(p // 49) * (vol(4 * Tl(p // 49)) / 2) * (d_fc(a, p // 49, p % 49 // 7) * d_fc(a, p // 49, p % 49 % 7))
@table(245)
def e3(p: Nat) -> Real:
    return Be(p // 49, p % 49 // 7) + Be(p // 49, p % 49 % 7)
@table(5, 9, 210)
def c4(a: Nat, g: Nat, p: Nat) -> Real:
    return Dl(p // 42) * (d_fc(a, p // 42, p % 42 // 6) * (d_mq(a, g, p // 42, p % 42 % 6) * cvc(Tl(p // 42), g // 3, Ra(p // 42, p % 42 % 6))))
def rP(a: Nat, r: Real, R: Real, k: Nat) -> Real:
    return qm_below_poles(d_he(a), -nZ(a), 6, r, R, k) + sum(qm_below_gaussian(c1(a, p), e1(p), 6, r, R, k) for p in range(104)) + sum(qm_below_gaussian(c2(a, p), e2(p), 6, r, R, k) for p in range(210 if a < 5 else 0)) + sum(qm_below_gaussian(c3(a, p), e3(p), 6, r, R, k) for p in range(245 if a < 5 else 0)) + sum(qm_below_gaussian(-d_th() * vcA(a, j), vE(j), 6, r, R, k) for j in range(d_nV()))
assert all(0 < d_he(a) and all(d_v0(a) <= rP(a, d_mesh(i), d_mesh(i + 1), 0) + sum(min(0, rP(a, d_mesh(i), d_mesh(i + 1), k + 1)) for k in range(6)) for i in range(d_nm())) for a in range(11))
def EL(a: Nat) -> Real:
    return sum(Dl(b) * sum(d_lq(a, b, i) * sum(d_lq(a, b, j) * ovl(Ra(b, i), Ra(b, j), nD(a, a)) for j in range(6)) for i in range(6)) for b in range(5))
EG = sum(Dg(b) * sum(sum(sum(d_gq(b, a, i) * sum(d_gq(b, c, j) * ovl(Ga(b, i), Ga(b, j), nD(a, c)) for j in range(4)) for i in range(4)) for c in range(11)) for a in range(11)) for b in range(26))
EK = Enuc - 40 * sum(Dg(b) * (vol(4 * Tg(b)) / 2) for b in range(26)) - EG / 2 - sum(EL(a) / 2 for a in range(5)) - 0.00001

def d_nr() -> Nat: ...
def d_ua(i: Nat) -> Real: ...
def d_ya(i: Nat) -> Real: ...
def d_uc(i: Nat, j: Nat) -> Real: ...
def d_yc(i: Nat, j: Nat, k: Nat) -> Real: ...
def d_eps(i: Nat) -> Real: ...
def d_mu() -> Real: ...
def d_RR(i: Nat, j: Nat) -> Real: ...
def eU(p: Nat) -> Real:
    return exp(d_ua(p))
def eY(p: Nat) -> Real:
    return exp(d_ya(p))
@table(2940)
def eW(p: Nat) -> Real:
    return e2(p // 14) + eU(p % 14)
@table(2310)
def eG(p: Nat) -> Real:
    return e2(p // 11) + eY(p % 11)
def qU(a: Nat, g: Nat, p: Nat) -> Real:
    return d_uc(a, p)
def qY(a: Nat, g: Nat, p: Nat) -> Real:
    return d_yc(a, g, p)
@table(5, 9, 2940)
def qW(a: Nat, g: Nat, p: Nat) -> Real:
    return c4(a, g, p // 14) * d_uc(a, p % 14)
@table(5, 9, 2310)
def qG(a: Nat, g: Nat, p: Nat) -> Real:
    return c4(a, g, p // 11) * d_yc(a, g, p % 11)
def iU(a: Nat, m: Nat) -> Nat:
    return d_M() + (64 * a + m)
@table(3, 14, 14)
def hU(l: Nat, p: Nat, q: Nat) -> Real:
    return hnorm(l, eU(p) + eU(q))
@table(5, 9)
def nU(a: Nat, g: Nat) -> Real:
    return sum(qU(a, g, p) * sum(qU(a, g, q) * hU(g // 3, p, q) for q in range(14)) for p in range(14))
@table(5, 1)
def rU(a: Nat, m: Nat) -> Real:
    return sqrt(nU(a, rad(m)) - 2 * sum(0 if d_Pg(iU(a, m), i) == 0 else d_Pg(iU(a, m), i) * (harm(m // 3, d_bR(i, 0) - nX(a, 0), d_bR(i, 1) - nX(a, 1), d_bR(i, 2) - nX(a, 2)) * sum(qU(a, rad(m), p) * ((bE(i) / (eU(p) + bE(i))) ** lof(m // 3) * ovl(eU(p), bE(i), bX(i, a))) for p in range(14))) for i in range(d_N())) + PP(iU(a, m), iU(a, m)))
def iY(a: Nat, m: Nat) -> Nat:
    return d_M() + (64 * a + 11 + 2 * m)
@table(3, 11, 11)
def hY(l: Nat, p: Nat, q: Nat) -> Real:
    return hnorm(l, eY(p) + eY(q))
@table(5, 9)
def nY(a: Nat, g: Nat) -> Real:
    return sum(qY(a, g, p) * sum(qY(a, g, q) * hY(g // 3, p, q) for q in range(11)) for p in range(11))
@table(5, 27)
def rY(a: Nat, m: Nat) -> Real:
    return sqrt(nY(a, rad(m)) - 2 * sum(0 if d_Pg(iY(a, m), i) == 0 else d_Pg(iY(a, m), i) * (harm(m // 3, d_bR(i, 0) - nX(a, 0), d_bR(i, 1) - nX(a, 1), d_bR(i, 2) - nX(a, 2)) * sum(qY(a, rad(m), p) * ((bE(i) / (eY(p) + bE(i))) ** lof(m // 3) * ovl(eY(p), bE(i), bX(i, a))) for p in range(11))) for i in range(d_N())) + PP(iY(a, m), iY(a, m)))
def iW(a: Nat, m: Nat) -> Nat:
    return d_M() + (64 * a + 10 + 2 * m)
@table(3, 2940, 2940)
def hW(l: Nat, p: Nat, q: Nat) -> Real:
    return hnorm(l, eW(p) + eW(q))
@table(5, 9)
def nW(a: Nat, g: Nat) -> Real:
    return sum(qW(a, g, p) * sum(qW(a, g, q) * hW(g // 3, p, q) for q in range(2940)) for p in range(2940))
@table(5, 27)
def rW(a: Nat, m: Nat) -> Real:
    return sqrt(nW(a, rad(m)) - 2 * sum(0 if d_Pg(iW(a, m), i) == 0 else d_Pg(iW(a, m), i) * (harm(m // 3, d_bR(i, 0) - nX(a, 0), d_bR(i, 1) - nX(a, 1), d_bR(i, 2) - nX(a, 2)) * sum(qW(a, rad(m), p) * ((bE(i) / (eW(p) + bE(i))) ** lof(m // 3) * ovl(eW(p), bE(i), bX(i, a))) for p in range(2940))) for i in range(d_N())) + PP(iW(a, m), iW(a, m)))
def iG(a: Nat, m: Nat) -> Nat:
    return d_M() + (64 * a + 1 + m)
@table(3, 2310, 2310)
def hG(l: Nat, p: Nat, q: Nat) -> Real:
    return rnorm(l, eG(p) + eG(q))
@table(5, 9)
def nG(a: Nat, g: Nat) -> Real:
    return sum(qG(a, g, p) * sum(qG(a, g, q) * hG(g // 3, p, q) for q in range(2310)) for p in range(2310))
@table(5, 9)
def rG(a: Nat, m: Nat) -> Real:
    return sqrt(nG(a, m) - 2 * sum(0 if d_Pg(iG(a, m), i) == 0 else d_Pg(iG(a, m), i) * (sum(qG(a, m, p) * (rpol(m // 3, (bE(i) / (eG(p) + bE(i))) ** 2 * bX(i, a), 1 / (2 * (eG(p) + bE(i)))) * ovl(eG(p), bE(i), bX(i, a))) for p in range(2310))) for i in range(d_N())) + PP(iG(a, m), iG(a, m)))
def oYU(a: Nat, m: Nat) -> Real:
    return sum(qY(a, rad(m), p) * sum(qU(a, 0, q) * hnorm(lof(m // 3), eY(p) + eU(q)) for q in range(14)) for p in range(11)) if m // 3 == 0 else 0
@table(5)
def kU(a: Nat) -> Real:
    return sum(nY(a, rad(m)) * (2.01 + 1 / d_eps(a) - d_eps(a)) / 2 for m in range(27))
def EM(a: Nat) -> Real:
    return sum(50 * oYU(a, m) ** 2 + nY(a, rad(m)) * (3.01 + 1 / d_eps(a)) * nU(a, 0) / 2 for m in range(27))
def ER(a: Nat) -> Real:
    return sum(rG(a, g) * sqrt(nU(a, 0)) + sqrt(PP(iG(a, g), iG(a, g))) * rU(a, 0) for g in range(9)) + sum(rW(a, m) * sqrt(nY(a, rad(m))) + sqrt(PP(iW(a, m), iW(a, m))) * rY(a, m) for m in range(27)) + abs(kU(a)) * (rU(a, 0) * sqrt(nU(a, 0)) + sqrt(PP(iU(a, 0), iU(a, 0))) * rU(a, 0))
def dlt(p: Nat, q: Nat, c: Real, i: Nat, j: Nat) -> Real:
    return (c if j == q else 0) if i == p else 0
def FF(i: Nat, j: Nat) -> Real:
    return sum(sum(dlt(iG(a, g), iU(a, 0), 1, i, j) for g in range(9)) + sum(dlt(iW(a, m), iY(a, m), -1, i, j) for m in range(27)) + dlt(iU(a, 0), iU(a, 0), kU(a), i, j) for a in range(5))
def RM(i: Nat, j: Nat) -> Real:
    return sum(d_RR(k, i) * d_RR(k, j) for k in range(d_nr()))
TR = sum(RM(i, j) * PP(i, j) for i in range(d_nP()) for j in range(d_nP()))
assert all(0 < d_eps(a) for a in range(5)) and d_M() + 320 <= d_nP() and 0 <= d_th() and d_th() + 8 * sum(d_he(a) for a in range(11)) <= 1 and d_th() * d_ms() + d_mu() <= sum(d_v0(a) for a in range(11))
assert -290.608 <= show(EK + 2 * (20 * d_mu() - TR - sum(EM(a) + show(ER(a)) for a in range(5))))
assert psd(d_nP(), lambda i, j: d_th() * YY(i, j) + (FF(i, j) + RM(i, j)))

def uN() -> Nat: ...
def uE(i: Nat) -> Real: ...
def uR(i: Nat, k: Nat) -> Real: ...
def uC(i: Nat, p: Nat) -> Real: ...
assert all(0 < uE(i) for i in range(uN()))
def uD(i: Nat, j: Nat) -> Real:
    return sum((uR(i, k) - uR(j, k)) ** 2 for k in range(3))
@table(uN(), uN())
def uS(i: Nat, j: Nat) -> Real:
    return ovl(uE(i), uE(j), uD(i, j))
@table(uN(), uN())
def uI(i: Nat, j: Nat) -> Real:
    return 1 / (uE(i) + uE(j))
@table(uN(), uN(), 3)
def uP(i: Nat, j: Nat, k: Nat) -> Real:
    return (uE(i) * uR(i, k) + uE(j) * uR(j, k)) / (uE(i) + uE(j))
def soft(s: Real, d: Real) -> Real:
    return erf(sqrt(d / s)) / sqrt(d) if 0.00000000000000000001 < d else 2 / sqrt(pi * s) * boys(0, d / s)
@table(20, 20)
def uW(i: Nat, j: Nat) -> Real:
    return sum(uC(j, p) * sum(uS(p, q) * uC(i, q) for q in range(uN())) for p in range(uN())) - sum(uW(k, j) * uW(k, i) / uW(k, k) for k in range(i))
assert all(0 < uW(i, i) for i in range(20))
@table(20, uN())
def uU(i: Nat, p: Nat) -> Real:
    return (uC(i, p) - sum(uW(k, i) / sqrt(uW(k, k)) * uU(k, p) for k in range(i))) / sqrt(uW(i, i))
@table(uN(), uN())
def uG(p: Nat, q: Nat) -> Real:
    return sum(uU(i, p) * uU(i, q) for i in range(20))
def uH(i: Nat, j: Nat) -> Real:
    return uS(i, j) * (kinf(uE(i) * uE(j) / (uE(i) + uE(j)), uD(i, j)) - sum(nZ(a) * soft(uI(i, j), sum((uP(i, j, k) - nX(a, k)) ** 2 for k in range(3))) for a in range(11)))
def uJ(p: Nat, q: Nat, r: Nat, s: Nat) -> Real:
    return uS(p, q) * uS(r, s) * soft(uI(p, q) + uI(r, s), sum((uP(p, q, k) - uP(r, s, k)) ** 2 for k in range(3)))
def uT(p: Nat, q: Nat, r: Nat, s: Nat) -> Real:
    return (4 * uG(p, q) * uG(r, s) - uG(p, s) * uG(q, r) - uG(p, r) * uG(q, s)) * uJ(p, q, r, s)
def two(i: Nat, j: Nat) -> Real:
    return real(1) if i == j else real(2)
@table(uN(), uN())
def uB(p: Nat, r: Nat) -> Real:
    return 0 if p < r else sum(two(p, q) * sum(two(r, s) * uT(p, q, r, s) for s in range(r + 1)) for q in range(p + 1))
EU = Enuc + sum((uG(p, q) + uG(p, q)) * uH(p, q) for p in range(uN()) for q in range(uN())) + sum(two(p, r) * uB(p, r) for p in range(uN()) for r in range(p + 1)) / 2
assert show(EU) < -262.9625
```

The certificate's arrays, by value or by size: uN = 144; uE: 144; uR: 144 × 3; uC: 20 × 144; d_N = 998; d_nP = 464; d_nE = 43; d_nV = 188; d_nv = 22; d_npc = 946; d_pc: 43 × 43; d_p1: 946; d_p2: 946; d_cl: 998; d_vI: 188; d_vA: 188; d_M = 120; d_nm = 2534; d_EX: 43; d_bR: 998 × 3; d_va: 22; d_vc: 188; d_Pg: 464 × 998; d_Ph: 464 × 998; d_kap = 0.13; d_ms = 0.3527507258923167; d_aa = 0.338699999; d_dl = 0.2387197250323167; d_mesh: 2535; d_nc = 4329; d_nl = 4433; d_nn = 8865; d_k0: 4433 × 11; d_kn: 4433 × 11; d_ax: 8865; d_ch: 8865 × 2; d_iv: 4329 × 3; d_ni = 438; d_KK = 2081; d_ko = 1908; d_nt = 14; d_nh = 3344; d_hy = [0.0013499999999999999, 0.0013499999999999999, 0.0018375, 0.0024, 0.0018375, 5e-05, 5e-05, 5e-05, 5e-05, 5e-05, 5e-05]; d_dd = 0.07; d_eta = 0.36905816465620955; d_Lam = 40.0; d_lo: 8865 × 3; d_hi: 8865 × 3; d_cw: 4433; d_cv: 4433 × 11; d_il: 438; d_ih: 438; d_vo = [-1e-07, -1e-07, -1e-07, -1e-07, -1e-07, -1e-07, -1e-07, -1e-07, -1e-07, -1e-07, -1e-07]; d_ht: 14; d_hw: 14; d_hm: 3345; d_nr = 20; d_ua: 14; d_ya: 11; d_uc: 5 × 14; d_yc: 5 × 9 × 11; d_eps = [0.11730550013487792, 0.11586488008538318, 0.10481398562980683, 0.08754559957072504, 0.10462258664459449]; d_mu = -0.52; d_RR: 20 × 464; d_TT: 464 × 464; d_dn: 5 × 5; d_nk = 4201; d_tg: 26; d_tl = [0.3974329364109001, 1.2729016737648, 2.1483704111187, 3.0238391484725997, 3.8993078858264996, 4.7747766231804]; d_Dg: 26; d_Dl = [0.451811805775388, 2.202749280483188, 3.953686755190988, 5.704624229898787, 7.455561704606587, 9.206499179314386]; d_be: 6 × 7; d_ga: 26 × 4; d_ra: 6 × 6; d_fc: 5 × 6 × 7; d_fe: 5 × 6 × 450; d_gq: 26 × 11 × 4; d_lq: 5 × 6 × 6; d_mq: 5 × 9 × 6 × 6; d_km: 4202; ….

The calls to `show` printed:

```text
[0.009255377503172431422724005 +/- 1.23e-22]
[0.009150830704214676123812199 +/- 9.92e-23]
[0.008475609964382414386243989 +/- 1.09e-21]
[0.01316620163737358368015741 +/- 9.25e-22]
[0.008440325505466636275252345 +/- 9.93e-22]
[-290.5958752689750765332253 +/- 6.49e-21]
[-262.9626457447013001492109 +/- 3.03e-24]
```

## Proof

Comments that start with `-->` or `/->` are Lean's own output: what is new in the first goal and its hypotheses before the next tactic, apart from very long entries. In them, … is a subterm that hasn't changed since that goal or hypothesis was last shown.

```lean
-- Left out here: 1188 repetitive declarations (Config, unit, unitOf, …, pt).
section
noncomputable section
namespace QM
open Finset Numerics Real
@[simp] lemma pt_apply (f : ℕ → ℝ) (k : Fin 3) : pt f k = f k := by fin_cases k <;> rfl
lemma nsq (x : Space) : ‖x‖^2 = x 0^2+x 1^2+x 2^2 := by
  simp [EuclideanSpace.norm_sq_eq, Fin.sum_univ_three]
lemma pt_dist (f g : ℕ → ℝ) : ‖pt f - pt g‖^2 = ∑ k ∈ range 3, (f k - g k)^2 := by
  simp [nsq, sum_range_succ]
def XA (a : ℕ) : Space := pt (nX a)
lemma XA_dist (a b) : ‖XA a - XA b‖^2 = nD a b := pt_dist _ _
lemma nuclei_eq : nuclei = nucleiOf 11 nZ nX := rfl
lemma Enuc_eq : nuclearRepulsion nuclei = Enuc := by rw [nuclei_eq, nuclearRepulsion_nucleiOf]; /-> ⊢ ∑ a ∈ range 11, ∑ b ∈ range a, nZ a * nZ b / √(∑ k ∈ range 3, (nX a k - nX b k) ^ 2) = Enuc -/ rfl
lemma nuc_sum (y : Space) : (nuclei.map fun n => n.1 / ‖y - n.2‖).sum = ∑ a ∈ range 11, nZ a / ‖y - XA a‖ := by
  rw [nuclei_eq, sum_nucleiOf]; /-> ⊢ ∑ a ∈ range 11, (nZ a, !₂[nX a 0, nX a 1, nX a 2]).1 / ‖y - (nZ a, !₂[nX a 0, nX a 1, nX a 2]).2‖ = ∑ a ∈ range 11, nZ a / ‖y - XA a‖ -/ rfl
/-- congruence for sums over a range -/
lemma sc {n : ℕ} {f g : ℕ → ℝ} (h : ∀ i < n, f i = g i) : ∑ i ∈ range n, f i = ∑ i ∈ range n, g i :=
  sum_congr rfl fun i hi => h i (mem_range.1 hi)
lemma sle {n : ℕ} {f g : ℕ → ℝ} (h : ∀ i < n, f i ≤ g i) : ∑ i ∈ range n, f i ≤ ∑ i ∈ range n, g i :=
  sum_le_sum fun i hi => h i (mem_range.1 hi)
lemma symsum (n : ℕ) (f : ℕ → ℕ → ℝ) (h : ∀ i < n, ∀ j < n, f i j = f j i) :
    ∑ i ∈ range n, ∑ j ∈ range n, f i j = ∑ i ∈ range n, ∑ j ∈ range (i+1), (if i = j then 1 else 2) * f i j := …  -- left out, as it's much like another proof
def gs (a : ℝ) (A x : Space) : ℝ := exp (-a * ‖x - A‖^2)
variable {a b c p : ℝ} {A B C P : Space}
@[fun_prop] lemma trial_gs (h : 0 < a) : Trial (gs a A) := by unfold gs; fun_prop (disch := positivity)
@[fun_prop] lemma smooth_gs {r : WithTop ℕ∞} : ContDiff ℝ r (gs a A) :=
  (contDiff_const.mul ((contDiff_id.sub contDiff_const).norm_sq ℝ)).exp
lemma gs_mul (h : 0 < a + b) (x) : gs a A x * gs b B x = exp (-(a*b/(a+b))*‖A-B‖^2) * gs (a+b) (productCentre a A b B) x := by
  simp only [gs, ← exp_add, nsq, productCentre, PiLp.sub_apply]; congr 1; field_simp; ring
lemma gs_same (x) : gs a A x * gs b A x = gs (a+b) A x := by simp only [gs, ← exp_add]; congr 1; ring
def mo (s : ℝ) : ℕ → ℝ | 0 => 1 | 1 => 0 | n+2 => (n+1)*s*mo s n
lemma mom1 (h : 0 < p) (n : ℕ) : ∫ x : ℝ, x^n * exp (-p*x^2) = mo (1/(2*p)) n * √(π/p) := by
  have I (n : ℕ) : Integrable fun x : ℝ => x^n * exp (-p*x^2) := by
    simpa using integrable_rpow_mul_exp_neg_mul_sq h (s := n) (by linarith [n.cast_nonneg (α := ℝ)])
  have R (n : ℕ) : ∫ x : ℝ, x^(n+1) * exp (-p*x^2) = n/(2*p) * ∫ x : ℝ, x^(n-1) * exp (-p*x^2) := by
    have := integral_eq_zero_of_hasDerivAt_of_integrable (f' := fun x : ℝ => n*(x^(n-1) * exp (-p*x^2)) - 2*p*(x^(n+1) * exp (-p*x^2)))
      (fun x => ((hasDerivAt_pow n x).fun_mul ((hasDerivAt_pow 2 x).const_mul (-p)).exp).congr_deriv (by simp; ring)) (((I _).const_mul _).sub ((I _).const_mul _)) (I n)
    --> this : ∫ (x : ℝ), ↑n * (x ^ (n - 1) * rexp (-p * x ^ 2)) - 2 * p * (x ^ (n + 1) * rexp (-p * x ^ 2)) = 0
    rw [integral_sub ((I _).const_mul _) ((I _).const_mul _), integral_const_mul, integral_const_mul] at this
    --> this : (↑n * ∫ (a : ℝ), a ^ (n - 1) * rexp (-p * a ^ 2)) - 2 * p * ∫ (a : ℝ), a ^ (n + 1) * rexp (-p * a ^ 2) = 0
    rw [div_mul_eq_mul_div, eq_div_iff (by positivity)]; /-> ⊢ (∫ (x : ℝ), x ^ (n + 1) * rexp (-p * x ^ 2)) * (2 * p) = ↑n * ∫ (x : ℝ), x ^ (n - 1) * rexp (-p * x ^ 2) -/ linarith
  induction n using Nat.twoStepInduction with
  --> ⊢ ∫ (x : ℝ), x ^ 0 * rexp (-p * x ^ 2) = mo (1 / (2 * p)) 0 * √(π / p)
  | zero => simpa [mo] using integral_gaussian p
  --> ⊢ ∫ (x : ℝ), x ^ 1 * rexp (-p * x ^ 2) = mo (1 / (2 * p)) 1 * √(π / p)
  | one => rw [R 0]; /-> ⊢ ↑0 / (2 * p) * ∫ (x : ℝ), x ^ (0 - 1) * rexp (-p * x ^ 2) = mo (1 / (2 * p)) 1 * √(π / p) -/ simp [mo]
  --> ih : ∫ (x : ℝ), x ^ n * rexp (-p * x ^ 2) = mo (1 / (2 * p)) n * √(π / p)
  --> a✝ : ∫ (x : ℝ), x ^ (n + 1) * rexp (-p * x ^ 2) = mo (1 / (2 * p)) (n + 1) * √(π / p)
  --> ⊢ ∫ (x : ℝ), x ^ (n + 2) * rexp (-p * x ^ 2) = mo (1 / (2 * p)) (n + 2) * √(π / p)
  | more n ih _ => rw [R, Nat.add_sub_cancel, ih, mo]; push_cast; /-> ⊢ (↑n + 1) / (2 * p) * (mo (1 / (2 * p)) n * √(π / p)) = (↑n + 1) * (1 / (2 * p)) * mo (1 / (2 * p)) n * √(π / p) -/ ring
lemma mom3 (h : 0 < p) (i j k : ℕ) : ∫ x : Space, (x 0 - P 0)^i*(x 1 - P 1)^j*(x 2 - P 2)^k * gs p P x =
    mo (1/(2*p)) i * mo (1/(2*p)) j * mo (1/(2*p)) k * vol p := by
  rw [← integral_add_right_eq_self _ P, ← (PiLp.volume_preserving_toLp (Fin 3)).integral_comp (MeasurableEquiv.toLp 2 _).measurableEmbedding]
  --> ⊢ ∫ (x : Fin 3 → ℝ), ((WithLp.toLp 2 x + P).ofLp 0 - P.ofLp 0) ^ i * ((WithLp.toLp 2 x + P).ofLp 1 - P.ofLp 1) ^ j * ((WithLp.toLp 2 x + P).ofLp 2 - P.ofLp 2) ^ k * gs p P (WithLp.toLp 2 x + P) ∂volume = …
  have := integral_fintype_prod_volume_eq_prod (fun (t : Fin 3) (x : ℝ) => x^(![i,j,k] t) * exp (-p*x^2))
  --> this : ∫ (x : Fin 3 → ℝ), ∏ i_1, x i_1 ^ ![i, j, k] i_1 * rexp (-p * x i_1 ^ 2) = ∏ i_1, ∫ (x : ℝ), x ^ ![i, j, k] i_1 * rexp (-p * x ^ 2)
  simp only [mom1 h] at this
  --> this : … = ∏ x, mo (1 / (2 * p)) (![i, j, k] x) * √(π / p)
  convert this using 1
  --> ⊢ … = ∫ (x : Fin 3 → ℝ), ∏ i_1, x i_1 ^ ![i, j, k] i_1 * rexp (-p * x i_1 ^ 2)
  · congr 1; ext x; simp [gs, nsq, Fin.prod_univ_three, mul_add, exp_add]; /-> x : Fin 3 → ℝ  ⊢ x 0 ^ i * x 1 ^ j * x 2 ^ k * (rexp (-(p * x 0 ^ 2)) * rexp (-(p * x 1 ^ 2)) * rexp (-(p * x 2 ^ 2))) = x 0 ^ i * rexp (-(p * x 0 ^ 2)) * (x 1 ^ j * rexp (-(p * x 1 ^ 2))) * (x 2 ^ k * rexp (-(p * x 2 ^ 2))) -/ ring
  --> ⊢ … = ∏ x, mo (1 / (2 * p)) (![i, j, k] x) * √(π / p)
  · simp [Fin.prod_univ_three, vol]; /-> ⊢ mo (p⁻¹ * 2⁻¹) i * mo (p⁻¹ * 2⁻¹) j * mo (p⁻¹ * 2⁻¹) k * √(π / p) ^ 3 = mo (p⁻¹ * 2⁻¹) i * √(π / p) * (mo (p⁻¹ * 2⁻¹) j * √(π / p)) * (mo (p⁻¹ * 2⁻¹) k * √(π / p)) -/ ring
lemma int_gs (h : 0 < p) : ∫ x, gs p P x = vol p := by simpa [mo] using mom3 (P := P) h 0 0 0
lemma int_gs2 (h : 0 < a + b) : ∫ x, gs a A x * gs b B x = ovl a b (‖A-B‖^2) := by
  simp only [gs_mul h, integral_const_mul, int_gs h, ovl]
/-- Polynomials as lists of monomials. -/
abbrev Pol := List (ℝ × ℕ × ℕ × ℕ)
def Pol.ev (L : Pol) (P x : Space) : ℝ := (L.map fun t => t.1 * ((x 0 - P 0)^t.2.1*(x 1 - P 1)^t.2.2.1*(x 2 - P 2)^t.2.2.2)).sum
def Pol.ex (L : Pol) (s : ℝ) : ℝ := (L.map fun t => t.1 * (mo s t.2.1 * mo s t.2.2.1 * mo s t.2.2.2)).sum
lemma Pol.tem (L : Pol) : Tempered (L.ev P) := by
  unfold Pol.ev
  --> ⊢ Tempered fun x => (List.map (fun t => t.1 * ((x.ofLp 0 - P.ofLp 0) ^ t.2.1 * (x.ofLp 1 - P.ofLp 1) ^ t.2.2.1 * (x.ofLp 2 - P.ofLp 2) ^ t.2.2.2)) L).sum
  induction L with
  --> ⊢ Tempered fun x => (List.map … []).sum
  | nil => simp; /-> ⊢ Tempered fun x => 0 -/ fun_prop
  --> t : ℝ × ℕ × ℕ × ℕ;  L : List (ℝ × ℕ × ℕ × ℕ)
  --> ih : Tempered fun x => (List.map (fun t => t.1 * ((x.ofLp 0 - P.ofLp 0) ^ t.2.1 * (x.ofLp 1 - P.ofLp 1) ^ t.2.2.1 * (x.ofLp 2 - P.ofLp 2) ^ t.2.2.2)) L).sum
  --> ⊢ Tempered fun x => (List.map … (t :: L)).sum
  | cons t L ih => simp only [List.map_cons, List.sum_cons]; /-> ⊢ Tempered fun x => … + (List.map (fun t => t.1 * ((x.ofLp 0 - P.ofLp 0) ^ t.2.1 * (x.ofLp 1 - P.ofLp 1) ^ t.2.2.1 * (x.ofLp 2 - P.ofLp 2) ^ t.2.2.2)) L).sum -/ exact Tempered.add (by fun_prop) ih
lemma Pol.int (L : Pol) (h : 0 < p) : ∫ x, L.ev P x * gs p P x = L.ex (1/(2*p)) * vol p := by
  induction L with
  --> ⊢ ∫ (x : Space), ev [] P x * gs p P x = ex [] (1 / (2 * p)) * vol p
  | nil => simp [Pol.ev, Pol.ex]
  | cons t L ih =>
    --> t : ℝ × ℕ × ℕ × ℕ;  L : List (ℝ × ℕ × ℕ × ℕ)
    --> ih : ∫ (x : Space), ev L P x * gs p P x = ex L (1 / (2 * p)) * vol p
    --> ⊢ ∫ (x : Space), ev (t :: L) P x * gs p P x = ex (t :: L) (1 / (2 * p)) * vol p
    have := trial_gs (A := P) h
    --> this : Trial (gs p P)
    have := Pol.tem (P := P) L
    --> this : Tempered (ev L P)
    have e (x : Space) : Pol.ev (t :: L) P x * gs p P x = t.1 * ((x 0 - P 0)^t.2.1*(x 1 - P 1)^t.2.2.1*(x 2 - P 2)^t.2.2.2 * gs p P x) + Pol.ev L P x * gs p P x := by
      simp only [Pol.ev, List.map_cons, List.sum_cons]; ring
    simp only [e]; rw [integral_add (by fun_prop) (by fun_prop), integral_const_mul, mom3 h, ih]
    --> ⊢ t.1 * (mo (1 / (2 * p)) t.2.1 * mo (1 / (2 * p)) t.2.2.1 * mo (1 / (2 * p)) t.2.2.2 * vol p) + ex L (1 / (2 * p)) * vol p = ex (t :: L) (1 / (2 * p)) * vol p
    simp only [Pol.ex, List.map_cons, List.sum_cons]; /-> ⊢ … + (List.map (fun t => t.1 * (mo (1 / (2 * p)) t.2.1 * mo (1 / (2 * p)) t.2.2.1 * mo (1 / (2 * p)) t.2.2.2)) L).sum * vol p = (t.1 * (mo (1 / (2 * p)) t.2.1 * mo (1 / (2 * p)) t.2.2.1 * mo (1 / (2 * p)) t.2.2.2) + (List.map (fun t => t.1 * (mo (1 / (2 * p)) t.2.1 * mo (1 / (2 * p)) t.2.2.1 * mo (1 / (2 * p)) t.2.2.2)) L).sum) * vol p -/ ring
def Pol.mul (L K : Pol) : Pol := L.flatMap fun t => K.map fun u => (t.1*u.1, t.2.1+u.2.1, t.2.2.1+u.2.2.1, t.2.2.2+u.2.2.2)
/-- Quadratics, by their values and differences. -/
def IsQ (f : ℝ → ℝ → ℝ → ℝ) : Prop := ∀ x y z, f x y z = f 0 0 0 + (f 1 0 0 - f (-1) 0 0)/2*x + (f 0 1 0 - f 0 (-1) 0)/2*y + (f 0 0 1 - f 0 0 (-1))/2*z
  + ((f 1 0 0 + f (-1) 0 0)/2 - f 0 0 0)*x^2 + ((f 0 1 0 + f 0 (-1) 0)/2 - f 0 0 0)*y^2 + ((f 0 0 1 + f 0 0 (-1))/2 - f 0 0 0)*z^2
  + (f 1 1 0 - f 1 0 0 - f 0 1 0 + f 0 0 0)*x*y + (f 1 0 1 - f 1 0 0 - f 0 0 1 + f 0 0 0)*x*z + (f 0 1 1 - f 0 1 0 - f 0 0 1 + f 0 0 0)*y*z
lemma intQ (h : 0 < p) {c0 c1 c2 c3 c4 c5 c6 c7 c8 c9 d0 d1 d2 d3 d4 d5 d6 d7 d8 d9 : ℝ} {f g : ℝ → ℝ → ℝ → ℝ}
    (hf : ∀ x y z, f x y z = c0+c1*x+c2*y+c3*z+c4*x^2+c5*y^2+c6*z^2+c7*x*y+c8*x*z+c9*y*z)
    (hg : ∀ x y z, g x y z = d0+d1*x+d2*y+d3*z+d4*x^2+d5*y^2+d6*z^2+d7*x*y+d8*x*z+d9*y*z) (P : Space) :
    ∫ x : Space, f (x 0 - P 0) (x 1 - P 1) (x 2 - P 2) * g (x 0 - P 0) (x 1 - P 1) (x 2 - P 2) * gs p P x =
    ((c0+(c4+c5+c6)/(2*p))*(d0+(d4+d5+d6)/(2*p)) + (c1*d1+c2*d2+c3*d3)/(2*p) + (2*(c4*d4+c5*d5+c6*d6)+c7*d7+c8*d8+c9*d9)/(2*p)^2) * vol p := by
  convert Pol.int (P := P) (Pol.mul [(c0,0,0,0),(c1,1,0,0),(c2,0,1,0),(c3,0,0,1),(c4,2,0,0),(c5,0,2,0),(c6,0,0,2),(c7,1,1,0),(c8,1,0,1),(c9,0,1,1)]
    [(d0,0,0,0),(d1,1,0,0),(d2,0,1,0),(d3,0,0,1),(d4,2,0,0),(d5,0,2,0),(d6,0,0,2),(d7,1,1,0),(d8,1,0,1),(d9,0,1,1)]) h using 2
  --> ⊢ (fun x => …) = fun x => (Pol.mul [(c0, 0, 0, 0), (c1, 1, 0, 0), (c2, 0, 1, 0), (c3, 0, 0, 1), (c4, 2, 0, 0), (c5, 0, 2, 0), (c6, 0, 0, 2), (c7, 1, 1, 0), (c8, 1, 0, 1), (c9, 0, 1, 1)] [(d0, 0, 0, 0), (d1, 1, 0, 0), (d2, 0, 1, 0), (d3, 0, 0, 1), (d4, 2, 0, 0), (d5, 0, 2, 0), (d6, 0, 0, 2), (d7, 1, 1, 0), (d8, 1, 0, 1), (d9, 0, 1, 1)]).ev P x * gs p P x
  · ext x; congr 1; simp only [Pol.ev]
    --> x : Space
    --> ⊢ … = (List.map (fun t => t.1 * ((x.ofLp 0 - P.ofLp 0) ^ t.2.1 * (x.ofLp 1 - P.ofLp 1) ^ t.2.2.1 * (x.ofLp 2 - P.ofLp 2) ^ t.2.2.2)) …).sum
    generalize x 0 - P 0 = u; generalize x 1 - P 1 = v; generalize x 2 - P 2 = w
    --> u v w : ℝ
    --> ⊢ f u v w * g u v w = (List.map (fun t => t.1 * (u ^ t.2.1 * v ^ t.2.2.1 * w ^ t.2.2.2)) …).sum
    simp [hf, hg, Pol.mul]; ring
  --> ⊢ … + … = (Pol.mul [(c0, 0, 0, 0), (c1, 1, 0, 0), (c2, 0, 1, 0), (c3, 0, 0, 1), (c4, 2, 0, 0), (c5, 0, 2, 0), (c6, 0, 0, 2), (c7, 1, 1, 0), (c8, 1, 0, 1), (c9, 0, 1, 1)] [(d0, 0, 0, 0), (d1, 1, 0, 0), (d2, 0, 1, 0), (d3, 0, 0, 1), (d4, 2, 0, 0), (d5, 0, 2, 0), (d6, 0, 0, 2), (d7, 1, 1, 0), (d8, 1, 0, 1), (d9, 0, 1, 1)]).ex (1 / (2 * p))
  · simp [Pol.ex, Pol.mul, mo]; ring
lemma intR (h : 0 < p) (s t u v : ℝ) (A B P : Space) : ∫ x, (s+t*‖x-A‖^2)*(u+v*‖x-B‖^2)*gs p P x =
    ((s+t*(‖P-A‖^2+3/(2*p)))*(u+v*(‖P-B‖^2+3/(2*p))) + t*v*((‖P-A‖^2+‖P-B‖^2-‖A-B‖^2)/p+3/(2*p^2))) * vol p := by
  have q (s t : ℝ) (A : Space) (x y z : ℝ) : s+t*((x+P 0-A 0)^2+(y+P 1-A 1)^2+(z+P 2-A 2)^2) = (s+t*‖P-A‖^2)+2*t*(P 0-A 0)*x+2*t*(P 1-A 1)*y+2*t*(P 2-A 2)*z+t*x^2+t*y^2+t*z^2+0*x*y+0*x*z+0*y*z := by
    simp only [nsq, PiLp.sub_apply]; /-> ⊢ … = s + t * ((P.ofLp 0 - A.ofLp 0) ^ 2 + (P.ofLp 1 - A.ofLp 1) ^ 2 + (P.ofLp 2 - A.ofLp 2) ^ 2) + 2 * t * (P.ofLp 0 - A.ofLp 0) * x + 2 * t * (P.ofLp 1 - A.ofLp 1) * y + 2 * t * (P.ofLp 2 - A.ofLp 2) * z + t * x ^ 2 + t * y ^ 2 + t * z ^ 2 + 0 * x * y + 0 * x * z + 0 * y * z -/ ring
  convert intQ h (q s t A) (q u v B) P using 2
  --> ⊢ (fun x => …) = fun x => (s + t * ((x.ofLp 0 - P.ofLp 0 + P.ofLp 0 - A.ofLp 0) ^ 2 + (x.ofLp 1 - P.ofLp 1 + P.ofLp 1 - A.ofLp 1) ^ 2 + (x.ofLp 2 - P.ofLp 2 + P.ofLp 2 - A.ofLp 2) ^ 2)) * (u + v * ((x.ofLp 0 - P.ofLp 0 + P.ofLp 0 - B.ofLp 0) ^ 2 + (x.ofLp 1 - P.ofLp 1 + P.ofLp 1 - B.ofLp 1) ^ 2 + (x.ofLp 2 - P.ofLp 2 + P.ofLp 2 - B.ofLp 2) ^ 2)) * gs p P x
  · simp [nsq]
  --> ⊢ … + … = (s + t * ‖P - A‖ ^ 2 + (t + t + t) / (2 * p)) * (u + v * ‖P - B‖ ^ 2 + (v + v + v) / (2 * p)) + (2 * t * (P.ofLp 0 - A.ofLp 0) * (2 * v * (P.ofLp 0 - B.ofLp 0)) + 2 * t * (P.ofLp 1 - A.ofLp 1) * (2 * v * (P.ofLp 1 - B.ofLp 1)) + 2 * t * (P.ofLp 2 - A.ofLp 2) * (2 * v * (P.ofLp 2 - B.ofLp 2))) / (2 * p) + (2 * (t * v + t * v + t * v) + 0 * 0 + 0 * 0 + 0 * 0) / (2 * p) ^ 2
  · simp only [nsq, PiLp.sub_apply]; ring
lemma pc_sub (h : 0 < a + b) : productCentre a A b B - A = (b/(a+b)) • (B-A) := by
  ext k; simp [productCentre]; field_simp; /-> k : Fin 3  ⊢ a * A.ofLp k + b * B.ofLp k - A.ofLp k * (a + b) = b * (B.ofLp k - A.ofLp k) -/ ring
lemma pc_l (h : 0 < a + b) : ‖productCentre a A b B - A‖^2 = (b/(a+b))^2*‖A-B‖^2 := by
  rw [pc_sub h, norm_smul, mul_pow, norm_sub_rev, Real.norm_eq_abs, sq_abs]
lemma pc_r (h : 0 < a + b) : ‖productCentre a A b B - B‖^2 = (a/(a+b))^2*‖A-B‖^2 := by
  simp only [nsq, productCentre, PiLp.sub_apply]; field_simp; /-> ⊢ (a * A.ofLp 0 + b * B.ofLp 0 - B.ofLp 0 * (a + b)) ^ 2 + (a * A.ofLp 1 + b * B.ofLp 1 - (a + b) * B.ofLp 1) ^ 2 + (a * A.ofLp 2 + b * B.ofLp 2 - (a + b) * B.ofLp 2) ^ 2 = a ^ 2 * ((A.ofLp 0 - B.ofLp 0) ^ 2 + (A.ofLp 1 - B.ofLp 1) ^ 2 + (A.ofLp 2 - B.ofLp 2) ^ 2) -/ ring
lemma pc_pt (f g : ℕ → ℝ) : productCentre a (pt f) b (pt g) = pt fun k => (a*f k+b*g k)/(a+b) := by
  ext k; /-> k : Fin 3  ⊢ (productCentre a (pt f) b (pt g)).ofLp k = (pt fun k => (a * f k + b * g k) / (a + b)).ofLp k -/ simp [productCentre]
def lg (a : ℝ) (A x : Space) : ℝ := (3*a+(-2*a^2)*‖x-A‖^2) * gs a A x
@[fun_prop] lemma trial_lg (h : 0 < a) : Trial (lg a A) := by have := trial_gs (A := A) h; unfold lg; /-> this : Trial (gs a A)  ⊢ Trial fun x => (3 * a + -2 * a ^ 2 * ‖x - A‖ ^ 2) * gs a A x -/ fun_prop
lemma lap_gs (x) : -lap (gs a A) x / 2 = lg a A x := by
  have : gs a A = gto a A 0 := by ext x; /-> ⊢ gs a A x = gto a A 0 x -/ simp [gs, gto]
  rw [this, lap_gto]; simp [gto, lg, gs, Fin.sum_univ_three, Fin.prod_univ_three, nsq]; ring
lemma form_gs {v g : Space → ℝ} (h : 0 < a) (hv : Weight v) (hg : Trial g) :
    form₁ v (gs a A) g = ∫ x, (lg a A x + v x * gs a A x) * g x := by
  have h1 := trial_gs (A := A) h; have := trial_lg (A := A) h
  --> h1 : Trial (gs a A);  this : Trial (lg a A)
  exact green₁ [] hv h1 hg (by fun_prop) (fun _ _ => smooth_gs.contDiffAt) fun x _ => by rw [lap_gs]
lemma pull (h : 0 < a + b) (f : Space → ℝ) : ∫ x, f x * (gs a A x * gs b B x) =
    exp (-(a*b/(a+b))*‖A-B‖^2) * ∫ x, f x * gs (a+b) (productCentre a A b B) x := by
  simp only [gs_mul h, ← integral_const_mul, mul_left_comm]
lemma intR2 (h : 0 < a + b) (s t : ℝ) : ∫ x, (s+t*‖x-C‖^2) * (gs a A x * gs b B x) =
    (s+t*(‖productCentre a A b B - C‖^2+3/(2*(a+b)))) * ovl a b (‖A-B‖^2) := by
  have := intR h s t 1 0 C C (productCentre a A b B)
  --> this : ∫ (x : Space), (s + t * ‖x - C‖ ^ 2) * (1 + 0 * ‖x - C‖ ^ 2) * gs (a + b) (productCentre a A b B) x = ((s + t * (‖productCentre a A b B - C‖ ^ 2 + 3 / (2 * (a + b)))) * (1 + 0 * (‖productCentre a A b B - C‖ ^ 2 + 3 / (2 * (a + b)))) + t * 0 * ((‖productCentre a A b B - C‖ ^ 2 + ‖productCentre a A b B - C‖ ^ 2 - ‖C - C‖ ^ 2) / (a + b) + 3 / (2 * (a + b) ^ 2))) * vol (a + b)
  simp only [zero_mul, add_zero, mul_one, mul_zero] at this
  --> this : ∫ (x : Space), (s + t * ‖x - C‖ ^ 2) * … = … * vol (a + b)
  rw [pull h, this, ovl]; /-> ⊢ rexp (-(a * b / (a + b)) * ‖A - B‖ ^ 2) * (… * vol (a + b)) = (s + t * (‖productCentre a A b B - C‖ ^ 2 + 3 / (2 * (a + b)))) * (rexp (-(a * b / (a + b)) * ‖A - B‖ ^ 2) * vol (a + b)) -/ ring
lemma int_lg (h : 0 < a + b) : ∫ x, lg a A x * gs b B x = kinf (a*b/(a+b)) (‖A-B‖^2) * ovl a b (‖A-B‖^2) := by
  simp only [lg, mul_assoc _ (gs _ _ _)]; rw [intR2 h, pc_l h, kinf]; congr 1; field_simp; /-> ⊢ a * (3 * (a + b) ^ 2 + -(a * (2 * b ^ 2 * ‖A - B‖ ^ 2 + 3 * (a + b)))) = a * b * (3 * (a + b) - a * 2 * b * ‖A - B‖ ^ 2) -/ ring
lemma int_ll (h : 0 < a + b) : ∫ x, lg a A x * lg b B x = lapf (a*b/(a+b)) (‖A-B‖^2) * ovl a b (‖A-B‖^2) := by
  simp only [lg, mul_mul_mul_comm _ (gs _ _ _)]; rw [pull h, intR h, pc_l h, pc_r h, lapf, ovl]
  generalize rexp _ = e; field_simp; /-> e : ℝ  ⊢ e * a * b * ((3 * (a + b) ^ 2 + -(a * (2 * b ^ 2 * ‖A - B‖ ^ 2 + 3 * (a + b)))) * (3 * (a + b) ^ 2 + -(b * (a ^ 2 * 2 * ‖A - B‖ ^ 2 + 3 * (a + b)))) + a * 2 * b * (a + b) * (2 * ‖A - B‖ ^ 2 * (b ^ 2 + a ^ 2 - (a + b) ^ 2) + 3 * (a + b))) * vol (a + b) = e * a ^ 2 * b ^ 2 * vol (a + b) * ((a + b) * ((a + b) * 15 - a * b * ‖A - B‖ ^ 2 * 20) + a ^ 2 * b ^ 2 * ‖A - B‖ ^ 4 * 4) -/ ring
def HH (h : ℕ) (A x : Space) : ℝ := harm h (x 0 - A 0) (x 1 - A 1) (x 2 - A 2)
@[fun_prop] lemma tem_HH (h) : Tempered (HH h A) := by unfold HH harm; split_ifs <;> fun_prop
lemma harmQ (h u v w) : IsQ fun x y z => harm h (x+u) (y+v) (z+w) := by
  intro x y z; /-> x y z : ℝ  ⊢ (long) -/ rcases h with _|_|_|_|_|_|_|_|h <;> simp [harm] <;> ring
lemma int_H (hp : 0 < p) (h) : ∫ x, HH h A x * gs p P x = HH h A P * vol p := by
  have q : IsQ fun _ _ _ => 1 := by intro x y z; ring
  --> q : IsQ fun x x_1 x_2 => 1
  convert intQ hp (harmQ h (P 0-A 0) (P 1-A 1) (P 2-A 2)) q P using 2
  --> ⊢ (fun x => HH h A x * gs p P x) = fun x => harm h (x.ofLp 0 - P.ofLp 0 + (P.ofLp 0 - A.ofLp 0)) (x.ofLp 1 - P.ofLp 1 + (P.ofLp 1 - A.ofLp 1)) (x.ofLp 2 - P.ofLp 2 + (P.ofLp 2 - A.ofLp 2)) * 1 * gs p P x
  · simp [HH]
  · rcases h with _|_|_|_|_|_|_|_|h <;> simp [HH, harm, -mul_eq_zero, -div_eq_zero_iff, -left_eq_add] <;> ring
lemma int_Hg (hp : 0 < a + b) {h} (hh : h < 9) : ∫ x, HH h A x * gs a A x * gs b B x =
    HH h A B * (b/(a+b))^lof h * ovl a b (‖A-B‖^2) := by
  simp only [mul_assoc _ (gs _ _ _)]; rw [pull hp, int_H hp, ovl]
  --> ⊢ rexp (-(a * b / (a + b)) * ‖A - B‖ ^ 2) * (HH h A (productCentre a A b B) * vol (a + b)) = HH h A B * (b / (a + b)) ^ lof h * (rexp (-(a * b / (a + b)) * ‖A - B‖ ^ 2) * vol (a + b))
  have : HH h A (productCentre a A b B) = HH h A B * (b/(a+b))^lof h := by
    simp only [HH, ← PiLp.sub_apply, pc_sub hp]; /-> ⊢ harm h (((b / (a + b)) • (B - A)).ofLp 0) (((b / (a + b)) • (B - A)).ofLp 1) (((b / (a + b)) • (B - A)).ofLp 2) = harm h ((B - A).ofLp 0) ((B - A).ofLp 1) ((B - A).ofLp 2) * (b / (a + b)) ^ lof h -/ interval_cases h <;> simp [harm, lof] <;> ring
  rw [this]; /-> ⊢ … * (HH h A B * (b / (a + b)) ^ lof h * vol (a + b)) = … -/ ring
lemma int_HH (hp : 0 < p) {h k} (hh : h < 9) (hk : k < 9) : ∫ x, HH h A x * HH k A x * gs p A x = if h = k then hnorm (lof h) p else 0 := by
  have := intQ hp (harmQ h 0 0 0) (harmQ k 0 0 0) A
  simp only [add_zero] at this
  refine this.trans ?_
  clear this
  have s : √3^2 = 3 := sq_sqrt (by norm_num)
  interval_cases h <;> interval_cases k <;> simp only [harm, hnorm, lof, Nat.reduceEqDiff, Nat.reduceLT, ↓reduceIte, OfNat.ofNat_ne_zero, one_ne_zero] <;> ring_nf <;> rw [s] <;> ring
lemma sum_HH (F : ℕ → ℝ) (x) : ∑ h ∈ range 9, HH h A x^2 * F (lof h) = ∑ l ∈ range 3, (‖x-A‖^2)^l * F l := by
  have s : √3^2 = 3 := sq_sqrt (by norm_num)
  simp only [nsq, PiLp.sub_apply, HH]
  --> ⊢ ∑ h ∈ range 9, harm h (x.ofLp 0 - A.ofLp 0) (x.ofLp 1 - A.ofLp 1) (x.ofLp 2 - A.ofLp 2) ^ 2 * F (lof h) = ∑ x_1 ∈ range 3, ((x.ofLp 0 - A.ofLp 0) ^ 2 + (x.ofLp 1 - A.ofLp 1) ^ 2 + (x.ofLp 2 - A.ofLp 2) ^ 2) ^ x_1 * F x_1
  generalize x 0 - A 0 = u; generalize x 1 - A 1 = v; generalize x 2 - A 2 = w
  --> u v w : ℝ
  --> ⊢ ∑ h ∈ range 9, harm h u v w ^ 2 * F (lof h) = ∑ x ∈ range 3, (u ^ 2 + v ^ 2 + w ^ 2) ^ x * F x
  simp [sum_range_succ, harm, lof, mul_pow, div_pow]; /-> ⊢ F 0 + u ^ 2 * F 1 + v ^ 2 * F 1 + w ^ 2 * F 1 + 3 * u ^ 2 * v ^ 2 * F 2 + 3 * u ^ 2 * w ^ 2 * F 2 + 3 * v ^ 2 * w ^ 2 * F 2 + 3 / 2 ^ 2 * (u * u - v * v) ^ 2 * F 2 + (w * w - (u * u + v * v) / 2) ^ 2 * F 2 = F 0 + (u ^ 2 + v ^ 2 + w ^ 2) * F 1 + (u ^ 2 + v ^ 2 + w ^ 2) ^ 2 * F 2 -/ ring
lemma int_r (hp : 0 < p) {l} (hl : l < 3) : ∫ x, (‖x-A‖^2)^l * gs p P x = rpol l (‖P-A‖^2) (1/(2*p)) * vol p := by
  interval_cases l
  --> hl : 0 < 3
  --> ⊢ ∫ (x : Space), (‖x - A‖ ^ 2) ^ 0 * gs p P x = rpol 0 (‖P - A‖ ^ 2) (1 / (2 * p)) * vol p
  · simp [rpol, int_gs hp]
  --> hl : 1 < 3
  --> ⊢ ∫ (x : Space), (‖x - A‖ ^ 2) ^ 1 * gs p P x = rpol 1 (‖P - A‖ ^ 2) (1 / (2 * p)) * vol p
  · convert intR hp 0 1 1 0 A A P using 2 <;> simp [rpol]; /-> ⊢ 3 * (p⁻¹ * 2⁻¹) = 3 / (2 * p) -/ ring
  --> hl : 2 < 3
  --> ⊢ ∫ (x : Space), (‖x - A‖ ^ 2) ^ 2 * gs p P x = rpol 2 (‖P - A‖ ^ 2) (1 / (2 * p)) * vol p
  · convert intR hp 0 1 0 1 A A P using 2
    --> ⊢ (fun x => (‖x - A‖ ^ 2) ^ 2 * gs p P x) = fun x => (0 + 1 * ‖x - A‖ ^ 2) * (0 + 1 * ‖x - A‖ ^ 2) * gs p P x
    · ext x; /-> x : Space  ⊢ (‖x - A‖ ^ 2) ^ 2 * gs p P x = (0 + 1 * ‖x - A‖ ^ 2) * (0 + 1 * ‖x - A‖ ^ 2) * gs p P x -/ ring
    --> ⊢ rpol 2 (‖P - A‖ ^ 2) (1 / (2 * p)) = (0 + 1 * (‖P - A‖ ^ 2 + 3 / (2 * p))) * (0 + 1 * (‖P - A‖ ^ 2 + 3 / (2 * p))) + 1 * 1 * ((‖P - A‖ ^ 2 + ‖P - A‖ ^ 2 - ‖A - A‖ ^ 2) / p + 3 / (2 * p ^ 2))
    · simp [rpol]; /-> ⊢ (‖P - A‖ ^ 2) ^ 2 + 10 * ‖P - A‖ ^ 2 * (p⁻¹ * 2⁻¹) + 15 * (p⁻¹ * 2⁻¹) ^ 2 = (‖P - A‖ ^ 2 + 3 / (2 * p)) * (‖P - A‖ ^ 2 + 3 / (2 * p)) + ((‖P - A‖ ^ 2 + ‖P - A‖ ^ 2) / p + 3 / (2 * p ^ 2)) -/ ring
lemma int_rr (hp : 0 < p) {l} (hl : l < 3) : ∫ x, ((‖x-A‖^2)^l)^2 * gs p A x = rnorm l p := by
  interval_cases l
  --> hl : 0 < 3  ⊢ ∫ (x : Space), ((‖x - A‖ ^ 2) ^ 0) ^ 2 * gs p A x = rnorm 0 p
  · simp [rnorm, int_gs hp]
  --> hl : 1 < 3  ⊢ ∫ (x : Space), ((‖x - A‖ ^ 2) ^ 1) ^ 2 * gs p A x = rnorm 1 p
  · simp only [pow_one]; rw [int_r hp (by norm_num)]; simp [rpol, rnorm]; /-> ⊢ 15 * (p⁻¹ * 2⁻¹) ^ 2 * vol p = vol p * (15 / (4 * p ^ 2)) -/ ring
  --> hl : 2 < 3  ⊢ ∫ (x : Space), ((‖x - A‖ ^ 2) ^ 2) ^ 2 * gs p A x = rnorm 2 p
  · let L : Pol := [(1,4,0,0),(1,0,4,0),(1,0,0,4),(2,2,2,0),(2,2,0,2),(2,0,2,2)]
    convert Pol.int (P := A) (L.mul L) hp using 1
    --> ⊢ ∫ (x : Space), ((‖x - A‖ ^ 2) ^ 2) ^ 2 * gs p A x = ∫ (x : Space), (L.mul L).ev A x * gs p A x
    · congr 1; ext x; congr 1; simp only [Pol.ev, nsq, PiLp.sub_apply]
      --> x : Space
      --> ⊢ (((x.ofLp 0 - A.ofLp 0) ^ 2 + (x.ofLp 1 - A.ofLp 1) ^ 2 + (x.ofLp 2 - A.ofLp 2) ^ 2) ^ 2) ^ 2 = (List.map (fun t => t.1 * ((x.ofLp 0 - A.ofLp 0) ^ t.2.1 * (x.ofLp 1 - A.ofLp 1) ^ t.2.2.1 * (x.ofLp 2 - A.ofLp 2) ^ t.2.2.2)) (L.mul L)).sum
      generalize x 0 - A 0 = u; generalize x 1 - A 1 = v; generalize x 2 - A 2 = w
      --> u v w : ℝ
      --> ⊢ ((u ^ 2 + v ^ 2 + w ^ 2) ^ 2) ^ 2 = (List.map (fun t => t.1 * (u ^ t.2.1 * v ^ t.2.2.1 * w ^ t.2.2.2)) (L.mul L)).sum
      simp [L, Pol.mul]; ring
    --> ⊢ rnorm 2 p = (L.mul L).ex (1 / (2 * p)) * vol p
    · simp [L, Pol.mul, Pol.ex, mo, rnorm]; ring
/-- Linear combinations. -/
def lc (n : ℕ) (c : ℕ → ℝ) (f : ℕ → Space → ℝ) (x : Space) : ℝ := ∑ i ∈ range n, c i * f i x
def ip (f g : Space → ℝ) : ℝ := ∫ x, f x * g x
lemma ip_comm (f g) : ip f g = ip g f := by simp only [ip, mul_comm]
lemma ip_nn (f) : 0 ≤ ip f f := integral_nonneg fun _ => mul_self_nonneg _
section
variable {n m : ℕ} {c d : ℕ → ℝ} {f k : ℕ → Space → ℝ} {g : Space → ℝ}
lemma trial_lc (h : ∀ i < n, Trial (f i)) : Trial (lc n c f) := by
  unfold lc; induction n with
  | zero => simp; fun_prop
  | succ n ih => simp only [sum_range_succ]; exact (ih fun i _ => h i (by omega)).add ((h n (by omega)).const_mul _)
lemma ip_lc (h : ∀ i < n, Trial (f i)) (hg : Weight g) : ip (lc n c f) g = ∑ i ∈ range n, c i * ip (f i) g := by
  simp only [ip, lc, sum_mul, mul_assoc, ← integral_const_mul]
  exact integral_finsetSum _ fun i hi => by have := h i (mem_range.1 hi); fun_prop
lemma ip_lc' (h : ∀ i < n, Trial (f i)) (hg : Weight g) : ip g (lc n c f) = ∑ i ∈ range n, c i * ip g (f i) := by
  simp only [ip_comm g]; /-> ⊢ ip (lc n c f) g = ∑ x ∈ range n, c x * ip (f x) g -/ exact ip_lc h hg
lemma ip_lc2 (h : ∀ i < n, Trial (f i)) (h' : ∀ i < m, Trial (k i)) : ip (lc n c f) (lc m d k) = ∑ i ∈ range n, c i * ∑ j ∈ range m, d j * ip (f i) (k j) := by
  rw [ip_lc h (trial_lc h').weight]; /-> ⊢ ∑ i ∈ range n, c i * ip (f i) (lc m d k) = ∑ i ∈ range n, c i * ∑ j ∈ range m, d j * ip (f i) (k j) -/ exact sc fun i hi => by rw [ip_lc' h' (h i hi).weight]
lemma form_lc {v} (hv : Weight v) (h : ∀ i < n, Trial (f i)) (hg : Trial g) (hk : ∀ i < n, Trial (k i)) (e : ∀ i < n, form₁ v (f i) g = ip (k i) g) :
    form₁ v (lc n c f) g = ip (lc n c k) g := by
  have := form₁_sum_sum hv (range n) (range 1) c (fun _ => 1) (w := fun _ => g) (fun i hi => h i (mem_range.1 hi)) (fun _ _ => hg)
  --> this : (form₁ v (fun x => ∑ i ∈ range n, c i * f i x) fun x => ∑ j ∈ range 1, 1 * g x) = ∑ i ∈ range n, ∑ j ∈ range 1, c i * form₁ v (f i) g * 1
  simp only [sum_range_one, one_mul, mul_one] at this
  --> this : (form₁ v (fun x => ∑ i ∈ range n, c i * f i x) fun x => g x) = ∑ x ∈ range n, c x * form₁ v (f x) g
  rw [ip_lc hk hg.weight]; /-> ⊢ form₁ v (lc n c f) g = ∑ i ∈ range n, c i * ip (k i) g -/ exact this.trans (sc fun i hi => by rw [e i hi])
end
end QM
end
end

-- Module Bas
def Bas.Facts : Prop :=
  (∀ «i» : ℕ, «i» < (Numerics.«d_N») → ((0 : ℝ) < (Numerics.«bE» «i»))) ∧
  (∀ «k» : ℕ, «k» < (Numerics.«d_nV») → (((0 : ℝ) < (Numerics.«vE» «k»)) ∧ ((Numerics.«d_vA» «k») < (11 : ℕ)))) ∧
  (∀ «i» : ℕ, «i» < (Numerics.«d_N») → (∀ «j» : ℕ, «j» < (Numerics.«d_N») → ((Numerics.«pE» (Numerics.«d_pc» (Numerics.«d_cl» «i») (Numerics.«d_cl» «j»))) = ((Numerics.«bE» «i») + (Numerics.«bE» «j»))))) ∧
  (((Numerics.«d_M») ≤ (Numerics.«d_nP»)) ∧ (((0 : ℝ) < (Numerics.«d_kap»)) ∧ (((0 : ℝ) < (Numerics.«d_aa»)) ∧ (((0 : ℝ) < (Numerics.«d_dl»)) ∧ (((0 : ℕ) < (Numerics.«d_nm»)) ∧ (((Numerics.«d_mesh» (0 : ℕ)) = (0 : ℝ)) ∧ ((Numerics.«d_mesh» (Numerics.«d_nm»)) = (0 : ℝ)))))))) ∧
  True
section
noncomputable section
namespace QM
open Finset Numerics Real
def bg (i : ℕ) := gs (bE i) (pt (d_bR i))
def vg (k : ℕ) := gs (vE k) (XA (d_vA k))
def VV := lc d_nV d_vc vg
def dic (s i : ℕ) : Space → ℝ := if s = 0 then bg i else if s = 1 then lg (bE i) (pt (d_bR i)) else fun x => VV x * bg i x
lemma pc_d {a b : ℝ} (h : 0 < a + b) (A B C : Space) : ‖productCentre a A b B - C‖^2 = (a*‖A-C‖^2+b*‖C-B‖^2-a*b/(a+b)*‖A-B‖^2)/(a+b) := by
  simp only [nsq, productCentre, PiLp.sub_apply]; field_simp; ring
lemma int_gs3 {a b c : ℝ} (ha : 0 < a) (hb : 0 < b) (hc : 0 < c) (A B C) : ∫ x, gs c C x * (gs a A x * gs b B x) =
    vol (a+b+c) * exp (-(b*c)/(a+b+c)*‖B-C‖^2) * exp (-(a*b)/(a+b+c)*‖A-B‖^2) * exp (-(a*c)/(a+c+b)*‖A-C‖^2) := by
  rw [pull (by positivity), int_gs2 (by positivity), ovl, norm_sub_rev C, pc_d (by positivity), norm_sub_rev C, add_comm c, ← mul_assoc, mul_comm]
  --> ⊢ vol (a + b + c) * (rexp (-(a * b / (a + b)) * ‖A - B‖ ^ 2) * rexp (-(c * (a + b) / (a + b + c)) * ((a * ‖A - C‖ ^ 2 + b * ‖B - C‖ ^ 2 - a * b / (a + b) * ‖A - B‖ ^ 2) / (a + b)))) = …
  simp only [mul_assoc (vol _), ← exp_add]; congr 2; field_simp; /-> ⊢ (-(a * b * ‖A - B‖ ^ 2 * (a + b + c)) + -(c * ((a + b) * (a * ‖A - C‖ ^ 2 + b * ‖B - C‖ ^ 2) - a * b * ‖A - B‖ ^ 2))) * (a + c + b) = (a + b) * (b * (-(c * ‖B - C‖ ^ 2) + -(a * ‖A - B‖ ^ 2)) * (a + c + b) + -(a * c * (a + b + c) * ‖A - C‖ ^ 2)) -/ ring
variable (F : Bas.Facts) {i j : ℕ}
include F
lemma t_vg : ∀ k < d_nV, Trial (vg k) := fun k hk => trial_gs (F.2.1 k hk).1
lemma t_VV : Trial VV := trial_lc (t_vg F)
lemma t_bg : ∀ i < d_N, Trial (bg i) := fun i hi => trial_gs (F.1 i hi)
lemma t_dic (s) : ∀ i < d_N, Trial (dic s i) := fun i hi => by
  --> ⊢ Trial (dic s i)
  have := t_VV F; have := t_bg F i hi; have := trial_lg (A := pt (d_bR i)) (F.1 i hi)
  --> this✝¹ : Trial VV;  this✝ : Trial (bg i);  this : Trial (lg (bE i) (pt (d_bR i)))
  unfold dic; /-> ⊢ Trial (if s = 0 then bg i else if s = 1 then lg (bE i) (pt (d_bR i)) else fun x => VV x * bg i x) -/ split_ifs <;> fun_prop
lemma intV (hi : i < d_N) (hj : j < d_N) (s t : ℝ) : ∫ x, (VV x * (s+t*‖x - pt (d_bR i)‖^2)) * (bg i x * bg j x) =
    exp (-bM i j * bD i j) * ∑ k ∈ range d_nV, d_vc k * ((s+t*(‖productCentre (bE i+bE j) (pt (bP i j)) (vE k) (XA (d_vA k)) - pt (d_bR i)‖^2+3/(2*(bE i+bE j+vE k)))) * ovl (bE i+bE j) (vE k) (‖pt (bP i j) - XA (d_vA k)‖^2)) := by
  have p := add_pos (F.1 i hi) (F.1 j hj)
  --> p : 0 < bE i + bE j
  rw [bg, bg, pull p, pt_dist, pc_pt]; congr 1
  --> ⊢ ∫ (x : Space), … * gs (bE i + bE j) (pt fun k => (bE i * d_bR i k + bE j * d_bR j k) / (bE i + bE j)) x = …
  have := trial_gs (A := pt (bP i j)) p
  --> this : Trial (gs (bE i + bE j) (pt (bP i j)))
  simp only [mul_assoc (VV _)]
  --> ⊢ ∫ (x : Space), VV x * ((s + t * ‖x - pt (d_bR i)‖ ^ 2) * …) = …
  refine (ip_lc (t_vg F) (g := fun x => (s+t*‖x - pt (d_bR i)‖^2) * gs (bE i+bE j) (pt (bP i j)) x) (by fun_prop)).trans (sc fun k hk => ?_)
  --> k : ℕ;  hk : k < d_nV
  --> ⊢ (d_vc k * ip (vg k) fun x => (s + t * ‖x - pt (d_bR i)‖ ^ 2) * gs (bE i + bE j) (pt (bP i j)) x) = …
  rw [← intR2 (add_pos p (F.2.1 k hk).1), ip, vg]; congr 2; ext x; /-> x : Space  ⊢ gs (vE k) (XA (d_vA k)) x * ((s + t * ‖x - pt (d_bR i)‖ ^ 2) * gs (bE i + bE j) (pt (bP i j)) x) = (s + t * ‖x - pt (d_bR i)‖ ^ 2) * (gs (bE i + bE j) (pt (bP i j)) x * gs (vE k) (XA (d_vA k)) x) -/ ring
lemma fV_0 (hi : i < d_N) (hj : j < d_N) : ip (dic 0 i) (dic 2 j) = fV i j 0 := by
  refine Eq.trans ?_ ((intV F hi hj 1 0).trans ?_)
  --> ⊢ ip (dic 0 i) (dic 2 j) = ∫ (x : Space), VV x * (1 + 0 * ‖x - pt (d_bR i)‖ ^ 2) * (bg i x * bg j x)
  · simp [ip, dic, mul_left_comm]
  --> ⊢ rexp (-bM i j * bD i j) * ∑ k ∈ range d_nV, d_vc k * ((1 + 0 * (‖productCentre (bE i + bE j) (pt (bP i j)) (vE k) (XA (d_vA k)) - pt (d_bR i)‖ ^ 2 + 3 / (2 * (bE i + bE j + vE k)))) * ovl (bE i + bE j) (vE k) (‖pt (bP i j) - XA (d_vA k)‖ ^ 2)) = fV i j 0
  simp only [fV, w1, F.2.2.1 i hi j hj, ovl, XA, pt_dist, if_true]; congr 1
  exact sc fun k _ => by simp only [neg_mul]; /-> k : ℕ;  x✝ : k < d_nV  ⊢ (long) -/ ring
lemma fV_1 (hi : i < d_N) (hj : j < d_N) : ip (dic 1 i) (dic 2 j) = fV i j 1 := by
  refine Eq.trans ?_ ((intV F hi hj (3*bE i) (-2*bE i^2)).trans ?_)
  --> ⊢ ip (dic 1 i) (dic 2 j) = ∫ (x : Space), VV x * (3 * bE i + -2 * bE i ^ 2 * ‖x - pt (d_bR i)‖ ^ 2) * (bg i x * bg j x)
  · unfold ip; congr 1; ext x; simp [dic, lg, bg]; /-> x : Space  ⊢ (3 * bE i + -(2 * bE i ^ 2 * ‖x - pt (d_bR i)‖ ^ 2)) * gs (bE i) (pt (d_bR i)) x * (VV x * gs (bE j) (pt (d_bR j)) x) = VV x * (3 * bE i + -(2 * bE i ^ 2 * ‖x - pt (d_bR i)‖ ^ 2)) * (gs (bE i) (pt (d_bR i)) x * gs (bE j) (pt (d_bR j)) x) -/ ring
  --> ⊢ rexp (-bM i j * bD i j) * ∑ k ∈ range d_nV, d_vc k * ((3 * bE i + -2 * bE i ^ 2 * (‖productCentre (bE i + bE j) (pt (bP i j)) (vE k) (XA (d_vA k)) - pt (d_bR i)‖ ^ 2 + 3 / (2 * (bE i + bE j + vE k)))) * ovl (bE i + bE j) (vE k) (‖pt (bP i j) - XA (d_vA k)‖ ^ 2)) = fV i j 1
  simp only [fV, w1, F.2.2.1 i hi j hj, ovl, one_ne_zero, if_false, bX, ← pt_dist, XA]; congr 1
  refine sc fun k hk => ?_
  --> k : ℕ;  hk : k < d_nV  ⊢ (long)
  have p := add_pos (add_pos (F.1 i hi) (F.1 j hj)) (F.2.1 k hk).1
  --> p : 0 < bE i + bE j + vE k  ⊢ (long)
  rw [pc_d p]; simp only [neg_mul]; generalize rexp _ = e; field_simp; /-> e : ℝ  ⊢ (long) -/ ring
lemma wX_eq (hi : i < d_N) (hj : j < d_N) (k e) : wX (d_cl j) i k e * wX (d_cl i) j k e * exp (wU (d_cl j) (d_cl i) (d_vI k) e * (-bE j / (bE i + bE j) * bD i j)) =
    exp (w2 (d_pc (d_cl i) (d_cl j)) k e * ∑ t ∈ range 3, (bP i j t - nX (d_vA k) t)^2) := by
  have p := (add_pos (F.1 i hi) (F.1 j hj)).ne'
  --> p : bE i + bE j ≠ 0
  simp only [wX, ← exp_add, w2, F.2.2.1 i hi j hj, wU, ← bE.eq_1, ← vE.eq_1, add_comm (bE j) (bE i), bX, bD, bP, sum_range_succ, sum_range_zero]
  congr 1; simp only [div_eq_mul_inv _ (_ + d_va e)]; generalize (_ + d_va e)⁻¹ = w; field_simp; /-> w : ℝ  ⊢ (long) -/ ring
lemma fW_eq (hi : i < d_N) (hj : j < d_N) : ip (dic 2 i) (dic 2 j) = fW i j := by
  have p := add_pos (F.1 i hi) (F.1 j hj)
  --> p : 0 < bE i + bE j
  change ∫ x, VV x * bg i x * (VV x * bg j x) = _
  --> ⊢ ∫ (x : Space), VV x * bg i x * (VV x * bg j x) = fW i j
  simp only [mul_mul_mul_comm (VV _) (bg _ _)]
  --> ⊢ ∫ (x : Space), VV x * VV x * (bg i x * bg j x) = fW i j
  rw [bg, bg, pull p, pt_dist, pc_pt]; simp only [fW, wX_eq F hi hj]; congr 1
  --> ⊢ ∫ (x : Space), VV x * VV x * gs (bE i + bE j) (pt fun k => (bE i * d_bR i k + bE j * d_bR j k) / (bE i + bE j)) x = ∑ x ∈ range d_nV, ∑ x_1 ∈ range (x + 1), w3 (d_pc (d_cl i) (d_cl j)) x x_1 * rexp (w2 (d_pc (d_cl i) (d_cl j)) x (d_vI x_1) * ∑ t ∈ range 3, (bP i j t - nX (d_vA x) t) ^ 2) * rexp (w2 (d_pc (d_cl i) (d_cl j)) x_1 (d_vI x) * ∑ t ∈ range 3, (bP i j t - nX (d_vA x_1) t) ^ 2)
  have t := trial_gs (A := pt (bP i j)) p
  --> t : Trial (gs (bE i + bE j) (pt (bP i j)))
  trans ip (lc d_nV d_vc fun k x => gs (bE i+bE j) (pt (bP i j)) x * vg k x) (lc d_nV d_vc vg)
  --> ⊢ … = ip (lc d_nV d_vc fun k x => gs (bE i + bE j) (pt (bP i j)) x * vg k x) (lc d_nV d_vc vg)
  · unfold ip; congr 1; ext x; simp only [VV, lc, mul_left_comm (d_vc _), ← mul_sum]; unfold bP; /-> x : Space  ⊢ ((∑ i ∈ range d_nV, d_vc i * vg i x) * ∑ i ∈ range d_nV, d_vc i * vg i x) * … = (gs (bE i + bE j) (pt fun k => (bE i * d_bR i k + bE j * d_bR j k) / (bE i + bE j)) x * ∑ i ∈ range d_nV, d_vc i * vg i x) * ∑ i ∈ range d_nV, d_vc i * vg i x -/ ring
  --> ⊢ ip (lc d_nV d_vc fun k x => gs (bE i + bE j) (pt (bP i j)) x * vg k x) (lc d_nV d_vc vg) = …
  rw [ip_lc2 (fun k hk => by have := t_vg F k hk; fun_prop) (t_vg F)]
  --> ⊢ ∑ i_1 ∈ range d_nV, d_vc i_1 * ∑ j_1 ∈ range d_nV, d_vc j_1 * ip (fun x => gs (bE i + bE j) (pt (bP i j)) x * vg i_1 x) (vg j_1) = …
  simp only [← pt_dist]; simp only [mul_sum]
  --> ⊢ ∑ x ∈ range d_nV, ∑ i_1 ∈ range d_nV, d_vc x * (d_vc i_1 * ip (fun x_1 => gs (bE i + bE j) (pt (bP i j)) x_1 * vg x x_1) (vg i_1)) = ∑ x ∈ range d_nV, ∑ x_1 ∈ range (x + 1), w3 (d_pc (d_cl i) (d_cl j)) x x_1 * rexp (… * ‖pt (bP i j) - pt (nX (d_vA x))‖ ^ 2) * rexp (… * ‖pt (bP i j) - pt (nX (d_vA x_1))‖ ^ 2)
  rw [symsum]
  --> ⊢ ∑ i_1 ∈ range d_nV, ∑ j_1 ∈ range (i_1 + 1), (if i_1 = j_1 then 1 else 2) * (d_vc i_1 * (d_vc j_1 * ip (fun x => gs (bE i + bE j) (pt (bP i j)) x * vg i_1 x) (vg j_1))) = …
  · refine sc fun k hk => sc fun l hl => ?_
    --> k : ℕ;  hk : k < d_nV;  l : ℕ;  hl : l < k + 1
    --> ⊢ (if k = l then 1 else 2) * (d_vc k * (d_vc l * ip (fun x => gs (bE i + bE j) (pt (bP i j)) x * vg k x) (vg l))) = w3 (d_pc (d_cl i) (d_cl j)) k l * rexp (w2 (d_pc (d_cl i) (d_cl j)) k (d_vI l) * ‖pt (bP i j) - pt (nX (d_vA k))‖ ^ 2) * rexp (w2 (d_pc (d_cl i) (d_cl j)) l (d_vI k) * ‖pt (bP i j) - pt (nX (d_vA l))‖ ^ 2)
    rw [ip_comm]; simp only [ip, vg]
    --> ⊢ (if k = l then 1 else 2) * (d_vc k * (d_vc l * ∫ (x : Space), gs (vE l) (XA (d_vA l)) x * (gs (bE i + bE j) (pt (bP i j)) x * gs (vE k) (XA (d_vA k)) x))) = …
    rw [int_gs3 p (F.2.1 k hk).1 (F.2.1 l (by omega)).1, XA_dist]
    --> ⊢ (if k = l then 1 else 2) * (d_vc k * (d_vc l * (vol (bE i + bE j + vE k + vE l) * rexp (-(vE k * vE l) / (bE i + bE j + vE k + vE l) * nD (d_vA k) (d_vA l)) * rexp (-((bE i + bE j) * vE k) / (bE i + bE j + vE k + vE l) * ‖pt (bP i j) - XA (d_vA k)‖ ^ 2) * rexp (-((bE i + bE j) * vE l) / (bE i + bE j + vE l + vE k) * ‖pt (bP i j) - XA (d_vA l)‖ ^ 2)))) = …
    simp only [w3, w2, F.2.2.1 i hi j hj, if_neg (show ¬ k < l by omega), XA, vE]; ring
  --> ⊢ ∀ i_1 < d_nV, ∀ j_1 < d_nV, d_vc i_1 * (d_vc j_1 * ip (fun x => gs (bE i + bE j) (pt (bP i j)) x * vg i_1 x) (vg j_1)) = d_vc j_1 * (d_vc i_1 * ip (fun x => gs (bE i + bE j) (pt (bP i j)) x * vg j_1 x) (vg i_1))
  · intro k _ l _; simp only [ip, mul_right_comm _ (vg k _)]; /-> k : ℕ;  a✝¹ : k < d_nV;  l : ℕ;  a✝ : l < d_nV  ⊢ d_vc k * (d_vc l * ∫ (x : Space), gs (bE i + bE j) (pt (bP i j)) x * vg l x * vg k x) = d_vc l * (d_vc k * ∫ (x : Space), gs (bE i + bE j) (pt (bP i j)) x * vg l x * vg k x) -/ ring
lemma gram0_eq {s t} (hs : s ≤ t) (ht : t < 3) (hi : i < d_N) (hj : j < d_N) : ip (dic s i) (dic t j) = gram0 s t i j := by
  have p := add_pos (F.1 i hi) (F.1 j hj)
  --> p : 0 < bE i + bE j
  interval_cases t <;> interval_cases s <;> simp only [gram0, Nat.reduceEqDiff, ↓reduceIte, OfNat.ofNat_ne_zero, one_ne_zero, mS, bD, bM, ← pt_dist]
  --> ht : 0 < 3;  hs : 0 ≤ 0
  --> ⊢ ip (dic 0 i) (dic 0 j) = ovl (bE i) (bE j) (‖pt (d_bR i) - pt (d_bR j)‖ ^ 2)
  · exact int_gs2 p
  --> ht : 1 < 3;  hs : 0 ≤ 1
  --> ⊢ ip (dic 0 i) (dic 1 j) = kinf (bE i * bE j / (bE i + bE j)) (‖pt (d_bR i) - pt (d_bR j)‖ ^ 2) * ovl (bE i) (bE j) (‖pt (d_bR i) - pt (d_bR j)‖ ^ 2)
  · rw [ip_comm]; refine (int_lg (by linarith)).trans ?_; /-> ⊢ kinf (bE j * bE i / (bE j + bE i)) (‖pt (d_bR j) - pt (d_bR i)‖ ^ 2) * ovl (bE j) (bE i) (‖pt (d_bR j) - pt (d_bR i)‖ ^ 2) = … -/ simp only [ovl, add_comm (bE j), mul_comm (bE j), norm_sub_rev (pt (d_bR j))]
  --> ht : 1 < 3;  hs : 1 ≤ 1
  --> ⊢ ip (dic 1 i) (dic 1 j) = lapf (bE i * bE j / (bE i + bE j)) (‖pt (d_bR i) - pt (d_bR j)‖ ^ 2) * ovl (bE i) (bE j) (‖pt (d_bR i) - pt (d_bR j)‖ ^ 2)
  · exact int_ll p
  --> ht : 2 < 3;  hs : 0 ≤ 2  ⊢ ip (dic 0 i) (dic 2 j) = if i < j then tV j i else tV i j
  · split_ifs <;> rw [tV, if_neg (by omega), ← fV_0 F ‹_› ‹_›]; unfold ip; congr 1; ext x; simp [dic]; /-> h✝ : i < j;  x : Space  ⊢ bg i x * (VV x * bg j x) = bg j x * (VV x * bg i x) -/ ring
  --> ht : 2 < 3;  hs : 1 ≤ 2  ⊢ ip (dic 1 i) (dic 2 j) = tL i j
  · exact fV_1 F hi hj
  --> ht : 2 < 3;  hs : 2 ≤ 2  ⊢ ip (dic 2 i) (dic 2 j) = if i < j then tW j i else tW i j
  · split_ifs <;> rw [tW, if_neg (by omega), ← fW_eq F ‹_› ‹_›]; /-> h✝ : i < j  ⊢ ip (dic 2 i) (dic 2 j) = ip (dic 2 j) (dic 2 i) -/ exact ip_comm _ _
lemma gram_eq {s t} (hs : s < 3) (ht : t < 3) (hi : i < d_N) (hj : j < d_N) : ip (dic s i) (dic t j) = Numerics.gram s t i j := by
  unfold Numerics.gram; split_ifs with h
  --> h : s ≤ t  ⊢ ip (dic s i) (dic t j) = gram0 s t i j
  · exact gram0_eq F h ht hi hj
  --> h : ¬s ≤ t  ⊢ ip (dic s i) (dic t j) = gram0 t s j i
  · rw [ip_comm]; /-> ⊢ ip (dic t j) (dic s i) = gram0 t s j i -/ exact gram0_eq F (by omega) hs hj hi
end QM
end
end

-- Module Dual
section
noncomputable section
namespace QM
open Finset Numerics Real
def KE (v : Space → ℝ) : ℝ := ∫ x, gradSq v x
lemma gradSq_nn (v x) : 0 ≤ gradSq v x := sum_nonneg fun _ _ => sq_nonneg _
def ind (a b : Fin 3 → ℝ) : Space → ℝ := (cuboid a b).indicator fun _ => 1
variable {a b : Fin 3 → ℝ} {v : Space → ℝ}
@[fun_prop] lemma slow_ind : Slow (ind a b) := by
  unfold ind; /-> ⊢ Slow ((cuboid a b).indicator fun x => 1) -/ apply Slow.indicator <;> first | exact measurableSet_cuboid | fun_prop
lemma ind_nn (x) : 0 ≤ ind a b x := Set.indicator_nonneg (by simp) _
lemma ind_int (f : Space → ℝ) : ∫ x, ind a b x * f x = ∫ x in cuboid a b, f x := by
  rw [← integral_indicator measurableSet_cuboid]; congr 1; ext x; /-> x : Space  ⊢ ind a b x * f x = (cuboid a b).indicator f x -/ by_cases h : x ∈ cuboid a b <;> simp [ind, h]
lemma poinc (h : ∀ k, a k < b k) (hv : Test v) {w η : ℝ} (hη : 0 < η) (hw : ∀ k, w * (b k - a k)^2 ≤ η * π^2) :
    w * ∫ x, ind a b x * v x^2 ≤ w / (∏ k, (b k - a k)) * ip (ind a b) v^2 + η * ∫ x, ind a b x * gradSq v x := by
  have p k := sub_pos.2 (h k)
  --> p : ∀ (k : Fin 3), 0 < b k - a k
  have := (expands_cosine_box h hv).le (E := w/η) {0} (fun m hm => by
    --> m : Fin 3 → ℕ;  hm : m ∉ {0}  ⊢ w / η ≤ ∑ k, (↑(m k) * π / (b k - a k)) ^ 2
    obtain ⟨k, hk⟩ := Function.ne_iff.1 (by simpa using hm : m ≠ 0)
    --> k : Fin 3;  hk : m k ≠ 0 k
    refine le_trans ?_ (single_le_sum (fun _ _ => sq_nonneg _) (mem_univ k))
    --> ⊢ w / η ≤ (↑(m k) * π / (b k - a k)) ^ 2
    have h1 : (1:ℝ) ≤ m k := by exact_mod_cast Nat.pos_of_ne_zero hk
    have := p k
    --> this : 0 < b k - a k
    trans (1*π/(b k - a k))^2
    --> ⊢ w / η ≤ (1 * π / (b k - a k)) ^ 2
    · rw [div_pow, div_le_div_iff₀ hη (by positivity)]; /-> ⊢ w * (b k - a k) ^ 2 ≤ (1 * π) ^ 2 * η -/ linarith [hw k]
    --> ⊢ (1 * π / (b k - a k)) ^ 2 ≤ (↑(m k) * π / (b k - a k)) ^ 2
    · gcongr)
  --> this : (w / η * ∫ (x : Space) in cuboid a b, v x ^ 2) - ∑ m ∈ {0}, (w / η - ∑ k, (↑(m k) * π / (b k - a k)) ^ 2) * (∫ (x : Space) in cuboid a b, (∏ k, cosineMode (a k) (b k) (m k) (x.ofLp k)) * v x) ^ 2 ≤ ∫ (x : Space) in cuboid a b, gradSq v x
  simp [cosineMode, integral_const_mul, mul_pow, ← prod_pow, sq_sqrt (p _).le] at this
  --> this : w / η * … ≤ (∫ (x : Space) in cuboid a b, gradSq v x) + w / η * ((∏ x, (b x - a x))⁻¹ * (∫ (a : Space) in cuboid a b, v a) ^ 2)
  simp only [ip, ind_int]
  --> ⊢ w * ∫ (x : Space) in cuboid a b, v x ^ 2 ≤ (w / ∏ k, (b k - a k)) * (∫ (x : Space) in cuboid a b, v x) ^ 2 + η * ∫ (x : Space) in cuboid a b, gradSq v x
  convert mul_le_mul_of_nonneg_left this hη.le using 1 <;> first | rfl | (field_simp; try ring)
abbrev cm := cosineMode (-16) 16
lemma cm_cont (n) : Continuous (cm n) := by unfold cm cosineMode; /-> ⊢ Continuous fun x => (if n = 0 then 1 else √2) / √(16 - -16) * cos (↑n * (π / (16 - -16) * (x - -16))) -/ fun_prop
abbrev BB := cuboid (fun _ => -16) fun _ => 16
def md (m : Fin 3 → ℕ) (x : Space) : ℝ := ∏ k, cm (m k) (x k)
def lam (m : Fin 3 → ℕ) : ℝ := ∑ k, (m k * π / 32)^2
lemma md_orth (m n) : ∫ x in BB, md m x * md n x = if m = n then 1 else 0 := by
  simp only [md, ← prod_mul_distrib]
  --> ⊢ ∫ (x : Space) in BB, ∏ x_1, cm (m x_1) (x.ofLp x_1) * cm (n x_1) (x.ofLp x_1) = if m = n then 1 else 0
  rw [integral_cuboid_prod fun k t => cm (m k) t * cm (n k) t]
  --> ⊢ ∏ k, ∫ (t : ℝ) in Set.Ico (-16) 16, cm (m k) t * cm (n k) t = if m = n then 1 else 0
  simp only [cm, integral_cosineMode_mul (show (-16:ℝ) < 16 by norm_num), prod_boole, mem_univ, true_imp_iff, funext_iff]
lemma md_lp (m) : MemLp (md m) 2 (volume.restrict BB) := by
  have := cm_cont
  --> this : ∀ (n : ℕ), Continuous (cm n)
  rw [memLp_two_iff_integrable_sq (Continuous.aestronglyMeasurable (by unfold md; /-> ⊢ Continuous fun x => ∏ k, cm (m k) (x.ofLp k) -/ fun_prop))]
  --> ⊢ Integrable (fun x => md m x ^ 2) (volume.restrict BB)
  apply Integrable.of_integral_ne_zero; /-> ⊢ ∫ (a : Space) in BB, md m a ^ 2 ≠ 0 -/ simp [sq, md_orth]
lemma dual0 {F : Space → ℝ} (hF : MemLp F 2 (volume.restrict BB)) (hv : Test v) (K : ℕ) {κ E : ℝ} (hκ : 0 < κ) (hE : E = (K*π/32)^2+κ)
    (g : ℝ → ℝ) (hg : ∀ l, κ ≤ l → 1/l - 1/E ≤ g l) :
    2 * ∫ x in BB, F x * v x ≤ KE v + κ * ip v v + ((∫ x in BB, F x^2)/E +
      ∑ m ∈ Fintype.piFinset fun _ => range K, g (lam m+κ) * (∫ x in BB, md m x * F x)^2) := by
  set s := Fintype.piFinset fun _ : Fin 3 => range K
  --> ⊢ 2 * ∫ (x : Space) in BB, F x * v x ≤ KE v + κ * ip v v + ((∫ (x : Space) in BB, F x ^ 2) / E + ∑ m ∈ s, …)
  have E0 : 0 < E := by rw [hE]; /-> ⊢ 0 < (↑K * π / 32) ^ 2 + κ -/ positivity
  have X : Expanded lam (fun m => ∫ x in BB, md m x * v x) (∫ x in BB, v x^2) (∫ x in BB, gradSq v x) := by
    have := expands_cosine_box (a := fun _ => -16) (b := fun _ => 16) (by norm_num) hv
    --> this : Expanded (fun m => ∑ k, (↑(m k) * π / (16 - -16)) ^ 2) (fun m => ∫ (x : Space) in cuboid (fun x => -16) fun x => 16, (∏ k, cosineMode (-16) 16 (m k) (x.ofLp k)) * v x) (∫ (x : Space) in cuboid (fun x => -16) fun x => 16, v x ^ 2) (∫ (x : Space) in cuboid (fun x => -16) fun x => 16, gradSq v x)
    rw [show (16:ℝ) - -16 = 32 by norm_num] at this; /-> this : Expanded (fun m => ∑ k, (↑(m k) * π / 32) ^ 2) … … … -/ exact this
  have h1 := X.le (E := E-κ) s (fun m hm => by
    --> m : Fin 3 → ℕ;  hm : m ∉ s  ⊢ E - κ ≤ lam m
    obtain ⟨k, hk⟩ : ∃ k, K ≤ m k := by simpa [s] using hm
    refine le_trans ?_ (single_le_sum (fun _ _ => sq_nonneg _) (mem_univ k))
    --> ⊢ E - κ ≤ (↑(m k) * π / 32) ^ 2
    rw [hE, add_sub_cancel_right]; /-> ⊢ (↑K * π / 32) ^ 2 ≤ (↑(m k) * π / 32) ^ 2 -/ gcongr)
  --> h1 : ((E - κ) * ∫ (x : Space) in BB, v x ^ 2) - ∑ m ∈ s, (E - κ - lam m) * (∫ (x : Space) in BB, md m x * v x) ^ 2 ≤ ∫ (x : Space) in BB, gradSq v x
  have lv : MemLp v 2 (volume.restrict BB) := (Decays₂.memLp (by fun_prop)).restrict _
  have I {f g : Space → ℝ} (hf : MemLp f 2 (volume.restrict BB)) (hg : MemLp g 2 (volume.restrict BB)) : Integrable (fun x => f x * g x) (volume.restrict BB) := hf.integrable_mul hg
  have h2 := bessel (f := fun x => F x - E * v x) s (fun m _ => md_lp m) (fun m _ n _ => md_orth m n) (hF.sub (lv.const_mul E))
  --> h2 : ∑ i ∈ s, (∫ (x : Space) in BB, md i x * (F x - E * v x) ∂volume) ^ 2 ≤ ∫ (x : Space) in BB, (F x - E * v x) ^ 2 ∂volume
  have e1 (m) : ∫ x in BB, md m x * (F x - E * v x) = (∫ x in BB, md m x * F x) - E * ∫ x in BB, md m x * v x := by
    rw [← integral_const_mul, ← integral_sub (I (md_lp m) hF) ((I (md_lp m) lv).const_mul _)]; congr 1; ext x; /-> x : Space  ⊢ md m x * (F x - E * v x) = md m x * F x - E * (md m x * v x) -/ ring
  have e2 : ∫ x in BB, (F x - E * v x)^2 = (∫ x in BB, F x^2) - 2*E * (∫ x in BB, F x * v x) + E^2 * ∫ x in BB, v x^2 := by
    have := hF.integrable_sq; have := lv.integrable_sq; have := I hF lv
    --> this✝¹ : Integrable (fun x => F x ^ 2) (volume.restrict BB)
    --> this✝ : Integrable (fun x => v x ^ 2) (volume.restrict BB)
    --> this : Integrable (fun x => F x * v x) (volume.restrict BB)
    simp only [← integral_const_mul]; rw [← integral_sub, ← integral_add]
    --> ⊢ … = ∫ (a : Space) in BB, F a ^ 2 - 2 * E * (F a * v a) + E ^ 2 * v a ^ 2
    · congr 1; ext x; /-> x : Space  ⊢ (F x - E * v x) ^ 2 = F x ^ 2 - 2 * E * (F x * v x) + E ^ 2 * v x ^ 2 -/ ring
    --> ⊢ Integrable (fun a => F a ^ 2 - 2 * E * (F a * v a)) (volume.restrict BB)
    all_goals first | assumption | exact .const_mul ‹_› _ | exact Integrable.sub ‹_› (.const_mul ‹_› _)
  simp only [e1, e2] at h2
  --> h2 : ∑ x ∈ s, ((∫ (x_1 : Space) in BB, md x x_1 * F x_1) - E * ∫ (x_1 : Space) in BB, md x x_1 * v x_1) ^ 2 ≤ ((∫ (x : Space) in BB, F x ^ 2) - 2 * E * ∫ (x : Space) in BB, F x * v x) + E ^ 2 * ∫ (x : Space) in BB, v x ^ 2
  have h3 : ∑ m ∈ s, (E-κ-lam m) * (∫ x in BB, md m x * v x)^2 ≤ ∑ m ∈ s, (((∫ x in BB, md m x * F x) - E * ∫ x in BB, md m x * v x)^2/E + g (lam m+κ) * (∫ x in BB, md m x * F x)^2) := by
    refine sum_le_sum fun m _ => ?_
    --> m : Fin 3 → ℕ;  x✝ : m ∈ s
    --> ⊢ (E - κ - lam m) * (∫ (x : Space) in BB, md m x * v x) ^ 2 ≤ ((∫ (x : Space) in BB, md m x * F x) - E * ∫ (x : Space) in BB, md m x * v x) ^ 2 / E + g (lam m + κ) * (∫ (x : Space) in BB, md m x * F x) ^ 2
    generalize ∫ x in BB, md m x * v x = c; generalize ∫ x in BB, md m x * F x = f
    --> c f : ℝ  ⊢ (E - κ - lam m) * c ^ 2 ≤ (f - E * c) ^ 2 / E + g (lam m + κ) * f ^ 2
    have l0 : 0 ≤ lam m := by unfold lam; /-> ⊢ 0 ≤ ∑ k, (↑(m k) * π / 32) ^ 2 -/ positivity
    have := mul_le_mul_of_nonneg_right (hg (lam m+κ) (by linarith)) (sq_nonneg f)
    --> this : (1 / (lam m + κ) - 1 / E) * f ^ 2 ≤ g (lam m + κ) * f ^ 2
    have : (f-E*c)^2/E + (1/(lam m+κ)-1/E)*f^2 - (E-κ-lam m)*c^2 = (f-(lam m+κ)*c)^2/(lam m+κ) := by field_simp; /-> ⊢ (f - E * c) ^ 2 * (lam m + κ) + f ^ 2 * (E - (lam m + κ)) - E * c ^ 2 * (lam m + κ) * (E - κ - lam m) = E * (f - c * (lam m + κ)) ^ 2 -/ ring
    have : 0 ≤ (f-(lam m+κ)*c)^2/(lam m+κ) := by positivity
    linarith
  rw [sum_add_distrib, ← sum_div] at h3
  --> h3 : … ≤ (∑ i ∈ s, ((∫ (x : Space) in BB, md i x * F x) - E * ∫ (x : Space) in BB, md i x * v x) ^ 2) / E + ∑ x ∈ s, g (lam x + κ) * (∫ (x_1 : Space) in BB, md x x_1 * F x_1) ^ 2
  have h4 : ∫ x in BB, gradSq v x ≤ KE v := setIntegral_le_integral (by fun_prop) (.of_forall (gradSq_nn v))
  have h5 : ∫ x in BB, v x^2 ≤ ip v v := by simp only [sq]; /-> ⊢ ∫ (x : Space) in BB, v x * v x ≤ ip v v -/ exact setIntegral_le_integral (by fun_prop) (.of_forall fun _ => mul_self_nonneg _)
  have h6 := div_le_div_of_nonneg_right h2 E0.le
  --> h6 : (∑ x ∈ s, ((∫ (x_1 : Space) in BB, md x x_1 * F x_1) - E * ∫ (x_1 : Space) in BB, md x x_1 * v x_1) ^ 2) / E ≤ (((∫ (x : Space) in BB, F x ^ 2) - 2 * E * ∫ (x : Space) in BB, F x * v x) + E ^ 2 * ∫ (x : Space) in BB, v x ^ 2) / E
  have e (x y z : ℝ) : (x-2*E*y+E^2*z)/E = x/E-2*y+E*z := by field_simp
  rw [e] at h6
  --> h6 : … ≤ ((∫ (x : Space) in BB, F x ^ 2) / E - 2 * ∫ (x : Space) in BB, F x * v x) + E * ∫ (x : Space) in BB, v x ^ 2
  linarith [mul_le_mul_of_nonneg_left h5 hκ.le]
lemma cub_vol (h : ∀ k, a k < b k) : ∫ x in cuboid a b, (1:ℝ) = ∏ k, (b k - a k) := by
  have := integral_cuboid_prod (a := a) (b := b) fun _ _ => 1
  --> this : ∫ (x : Space) in cuboid a b, ∏ k, 1 = ∏ k, ∫ (t : ℝ) in Set.Ico (a k) (b k), 1
  simpa [(h _).le] using this
lemma dual1 (n : ℕ) (a b : ℕ → Fin 3 → ℝ) (h : ∀ i < n, ∀ k, -16 ≤ a i k ∧ a i k < b i k ∧ b i k ≤ 16)
    (dj : ∀ i < n, ∀ j < n, i ≠ j → ∀ x, ind (a i) (b i) x * ind (a j) (b j) x = 0)
    (hv : Trial v) (K : ℕ) {κ E : ℝ} (hκ : 0 < κ) (hE : E = (K*π/32)^2+κ) (nt : ℕ) (w t : ℕ → ℝ)
    (hg : ∀ l, κ ≤ l → 1/l - 1/E ≤ ∑ q ∈ range nt, w q * exp (-t q * l)) (c : ℕ → ℝ) :
    2 * ∑ i ∈ range n, c i * ip (ind (a i) (b i)) v ≤ KE v + κ * ip v v + quad n (fun i j => (if i = j then (∏ k, (b i k - a i k))/E else 0) +
      ∑ q ∈ range nt, w q * exp (-t q * κ) * ∏ k, ∑ m ∈ range K, exp (-t q * (m*π/32)^2) * (∫ y in Set.Ico (a i k) (b i k), cm m y) * ∫ y in Set.Ico (a j k) (b j k), cm m y) c := by
  obtain ⟨V, A⟩ := hv.exists_approximates
  --> V : ℕ → Space → ℝ;  A : Approximates V v
  refine le_of_tendsto_of_tendsto' ((tendsto_finsetSum (range n) fun i _ => (A.value.integral_mul (slow_ind (a := a i) (b := b i)).weight).const_mul (c i)).const_mul 2)
    ((A.gradSq.integral.add ((A.value.mul A.value).integral.const_mul κ)).add_const _) fun N => ?_
  --> N : ℕ
  --> ⊢ 2 * ∑ c_1 ∈ range n, c c_1 * ∫ (x : Space), ind (a c_1) (b c_1) x * V N x ≤ ((∫ (x : Space), gradSq (V N) x) + κ * ∫ (x : Space), V N x * V N x) + …
  have R (i) (hi : i < n) (f : Space → ℝ) : ∫ x in BB, ind (a i) (b i) x * f x = ∫ x, ind (a i) (b i) x * f x :=
    setIntegral_eq_integral_of_forall_compl_eq_zero fun x hx => by
      --> i : ℕ;  hi : i < n;  f : Space → ℝ;  x : Space;  hx : x ∉ BB  ⊢ ind (a i) (b i) x * f x = 0
      rw [ind, Set.indicator_of_notMem fun H => hx fun k => ⟨(h i hi k).1.trans (H k).1, (H k).2.trans_le (h i hi k).2.2⟩, zero_mul]
  have O (i) (hi : i < n) (j) (hj : j < n) : ∫ x, ind (a i) (b i) x * ind (a j) (b j) x = if i = j then ∏ k, (b i k - a i k) else 0 := by
    split_ifs with e
    --> e : i = j  ⊢ ∫ (x : Space), ind (a i) (b i) x * ind (a j) (b j) x = ∏ k, (b i k - a i k)
    · subst e; rw [ind_int, ← cub_vol fun k => (h i hi k).2.1]; /-> hj : i < n  ⊢ ∫ (x : Space) in cuboid (a i) (b i), ind (a i) (b i) x = ∫ (x : Space) in cuboid (a i) (b i), 1 -/ exact setIntegral_congr_fun measurableSet_cuboid fun x hx => by simp [ind, hx]
    --> e : ¬i = j  ⊢ ∫ (x : Space), ind (a i) (b i) x * ind (a j) (b j) x = 0
    · simp only [dj i hi j hj e, integral_zero]
  have L (i) (hi : i < n) : MemLp (ind (a i) (b i)) 2 (volume.restrict BB) := by
    refine ((memLp_two_iff_integrable_sq slow_ind.aestronglyMeasurable).2 (.of_integral_ne_zero ?_)).restrict _
    --> ⊢ ∫ (a_1 : Space), ind (a i) (b i) a_1 ^ 2 ≠ 0
    simp only [sq, O i hi i hi, if_true]; /-> ⊢ ∏ k, (b i k - a i k) ≠ 0 -/ exact (prod_pos fun k _ => sub_pos.2 (h i hi k).2.1).ne'
  let F := lc n c fun i => ind (a i) (b i)
  have LF : MemLp F 2 (volume.restrict BB) := memLp_finsetSum _ fun i hi => (L i (mem_range.1 hi)).const_mul _
  have S (f) (hf : MemLp f 2 (volume.restrict BB)) : ∫ x in BB, F x * f x = ∑ i ∈ range n, c i * ∫ x, ind (a i) (b i) x * f x := by
    simp only [F, lc, sum_mul, mul_assoc]
    --> ⊢ ∫ (x : Space) in BB, ∑ x_1 ∈ range n, c x_1 * (ind (a x_1) (b x_1) x * f x) = …
    rw [integral_finsetSum _ fun i hi => by exact ((L i (mem_range.1 hi)).integrable_mul hf).const_mul _]
    --> ⊢ ∑ i ∈ range n, ∫ (a_1 : Space) in BB, c i * (ind (a i) (b i) a_1 * f a_1) = …
    exact sc fun i hi => by rw [integral_const_mul, R i hi]
  have D := dual0 LF (A.test N) K hκ hE _ hg
  --> D : 2 * ∫ (x : Space) in BB, F x * V N x ≤ KE (V N) + κ * ip (V N) (V N) + ((∫ (x : Space) in BB, F x ^ 2) / E + ∑ m ∈ Fintype.piFinset fun x => range K, (∑ q ∈ range nt, w q * rexp (-t q * (lam m + κ))) * (∫ (x : Space) in BB, md m x * F x) ^ 2)
  rw [S _ ((Decays₂.memLp (A.test N).decays₂).restrict _)] at D
  --> D : 2 * ∑ i ∈ range n, c i * ∫ (x : Space), ind (a i) (b i) x * V N x ≤ …
  refine D.trans_eq ?_
  --> ⊢ KE (V N) + κ * ip (V N) (V N) + ((∫ (x : Space) in BB, F x ^ 2) / E + ∑ m ∈ Fintype.piFinset fun x => range K, (∑ q ∈ range nt, w q * rexp (-t q * (lam m + κ))) * (∫ (x : Space) in BB, md m x * F x) ^ 2) = …
  rw [quad_add, quad_diagonal, quad_sum]; congr 2
  --> ⊢ (∫ (x : Space) in BB, F x ^ 2) / E = ∑ i ∈ range n, (∏ k, (b i k - a i k)) / E * c i ^ 2
  · simp only [sq]; rw [S F LF, sum_div]; refine sc fun i hi => ?_
    --> i : ℕ;  hi : i < n
    --> ⊢ (c i * ∫ (x : Space), ind (a i) (b i) x * F x) / E = (∏ k, (b i k - a i k)) / E * (c i * c i)
    rw [← R i hi]; simp only [mul_comm (ind _ _ _)]; rw [S _ (L i hi), sc fun j hj => by rw [O j hj i hi]]
    --> ⊢ (c i * ∑ i_1 ∈ range n, c i_1 * if i_1 = i then ∏ k, (b i_1 k - a i_1 k) else 0) / E = …
    simp [hi]; /-> ⊢ c i * (c i * ∏ k, (b i k - a i k)) / E = (∏ k, (b i k - a i k)) / E * (c i * c i) -/ ring
  --> ⊢ … = ∑ a_1 ∈ range nt, quad n (fun i j => w a_1 * rexp (-t a_1 * κ) * ∏ k, ∑ m ∈ range K, (rexp (-t a_1 * (↑m * π / 32) ^ 2) * …) * …) c
  · simp only [mul_comm (md _ _), S _ (md_lp _), ind_int, sum_mul]; rw [sum_comm]; refine sc fun q _ => ?_
    --> q : ℕ;  x✝ : q < nt
    --> ⊢ ∑ x ∈ Fintype.piFinset fun x => range K, w q * rexp (-t q * (lam x + κ)) * (∑ x_1 ∈ range n, c x_1 * ∫ (x_2 : Space) in cuboid (a x_1) (b x_1), md x x_2) ^ 2 = quad n (fun i j => w q * rexp (-t q * κ) * ∏ k, ∑ m ∈ range K, (rexp (-t q * (↑m * π / 32) ^ 2) * …) * …) c
    simp only [quad_mul, prod_univ_sum, quad_sum]; rw [mul_sum]; refine sum_congr rfl fun m _ => ?_
    --> m : Fin 3 → ℕ;  x✝ : m ∈ Fintype.piFinset fun x => range K
    --> ⊢ w q * rexp (-t q * (lam m + κ)) * (∑ x ∈ range n, c x * ∫ (x : Space) in cuboid (a x) (b x), md m x) ^ 2 = w q * rexp (-t q * κ) * quad n (fun i j => ∏ i_1, (rexp (-t q * (↑(m i_1) * π / 32) ^ 2) * ∫ (y : ℝ) in Set.Ico (a i i_1) (b i i_1), cm (m i_1) y) * ∫ (y : ℝ) in Set.Ico (a j i_1) (b j i_1), cm (m i_1) y) c
    simp only [md, integral_cuboid_prod fun k => cm (m k), prod_mul_distrib, mul_assoc, quad_mul, quad_outer, mul_comm (c _), ← exp_sum, ← mul_sum, mul_add, exp_add, lam]; /-> ⊢ w q * (rexp (-t q * ∑ k, (↑(m k) * π / 32) ^ 2) * (rexp (-t q * κ) * (∑ x ∈ range n, (∏ k, ∫ (t : ℝ) in Set.Ico (a x k) (b x k), cm (m k) t) * c x) ^ 2)) = w q * (rexp (-t q * κ) * (rexp (-t q * ∑ i, (↑(m i) * π / 32) ^ 2) * ((∑ i ∈ range n, (∏ x, ∫ (y : ℝ) in Set.Ico (a i x) (b i x), cm (m x) y) * c i) * ∑ i ∈ range n, (∏ x, ∫ (y : ℝ) in Set.Ico (a i x) (b i x), cm (m x) y) * c i))) -/ ring
lemma form_k (κ : ℝ) (hv : Trial v) : form₁ (fun _ => κ/2) v v = (KE v + κ * ip v v)/2 := by
  rw [form₁_self (by fun_prop) hv, integral_const_mul]; simp only [KE, ip, sq]; /-> ⊢ (∫ (x : Space), gradSq v x) / 2 + κ / 2 * ∫ (a : Space), v a * v a = ((∫ (x : Space), gradSq v x) + κ * ∫ (x : Space), v x * v x) / 2 -/ ring
lemma form_add2 {V f g : Space → ℝ} (hV : Weight V) (hf : Trial f) (hg : Trial g) :
    form₁ V (fun x => f x + g x) (fun x => f x + g x) = form₁ V f f + 2 * form₁ V g f + form₁ V g g := by
  have h : Trial fun x => f x + g x := by fun_prop
  have c (f g) : form₁ V f g = form₁ V g f := by apply form₁_comm
  rw [form₁_add hV hf hg h, c f, c g, form₁_add hV hf hg hf, form₁_add hV hf hg hg, c f g]; /-> ⊢ form₁ V f f + form₁ V g f + (form₁ V g f + form₁ V g g) = form₁ V f f + 2 * form₁ V g f + form₁ V g g -/ ring
lemma ip_add {f g w : Space → ℝ} (hw : Weight w) (hf : Trial f) (hg : Trial g) : ip w (fun x => f x + g x) = ip w f + ip w g := by
  simp only [ip, mul_add]; /-> ⊢ ∫ (x : Space), w x * f x + w x * g x = (∫ (x : Space), w x * f x) + ∫ (x : Space), w x * g x -/ exact integral_add (by fun_prop) (by fun_prop)
lemma quad_rows (n m : ℕ) (U : ℕ → ℕ → ℝ) (c) : quad n (fun i j => ∑ k ∈ range m, U i k * U j k) c = ∑ k ∈ range m, (∑ i ∈ range n, U i k * c i)^2 := by
  simp only [quad_sum, quad_outer, sq]
lemma quad_eq (n A c) : quad n A c = ∑ i ∈ range n, c i * ∑ j ∈ range n, c j * A i j := by
  simp only [quad, mul_sum]; exact sc fun _ _ => sc fun _ _ => by ring
lemma deflate {n M : ℕ} {χ φ P : ℕ → Space → ℝ} {κ Λ : ℝ} {G U : ℕ → ℕ → ℝ} {d : ℕ → ℝ} (hΛ : 0 < Λ) (hχ : ∀ i, Weight (χ i))
    (hφ : ∀ j < M, Trial (φ j)) (hP : ∀ j < M, Trial (P j)) (e : ∀ j < M, ∀ g, Trial g → 2 * form₁ (fun _ => κ/2) (φ j) g = ip (P j) g)
    (hU : ∀ i < n, ∀ j < M, ip (χ i) (φ j) = U i j)
    (D : ∀ v, Trial v → ∀ c, 2 * ∑ i ∈ range n, c i * ip (χ i) v ≤ KE v + κ * ip v v + quad n G c)
    (p1 : psd M fun i j => (if i = j then Λ-1 else 0) - ip (P i) (φ j))
    (p2 : psd n fun i j => (if i = j then 1/d i else 0) + 1/Λ * (∑ k ∈ range M, U i k * U j k) - G i j) (hv : Trial v) :
    ∑ i ∈ range n, d i * ip (χ i) v^2 ≤ KE v + κ * ip v v + ∑ j ∈ range M, ip (P j) v^2 := by
  let c := fun i => d i * ip (χ i) v
  obtain ⟨s, hs⟩ : ∃ s : ℕ → ℝ, ∀ j, ∑ i ∈ range n, U i j * c i = Λ * s j := ⟨fun j => (∑ i ∈ range n, U i j * c i)/Λ, fun j => by field_simp⟩
  have t := trial_lc (c := s) hφ
  --> t : Trial (lc M s φ)
  have W : Weight fun _ : Space => κ/2 := by fun_prop
  --> W : Weight fun x => κ / 2
  have e' (g) (hg : Trial g) : 2 * form₁ (fun _ => κ/2) (lc M s φ) g = ∑ j ∈ range M, s j * ip (P j) g := by
    have q (j) : ip (fun x => P j x / 2) g = ip (P j) g / 2 := by simp only [ip, div_mul_eq_mul_div, integral_div]
    rw [form_lc W hφ hg (k := fun j x => P j x / 2) (fun j hj => (hP j hj).div_const _) (fun j hj => by rw [q, ← e j hj g hg]; ring), ip_lc (fun j hj => (hP j hj).div_const _) hg.weight, mul_sum]
    --> ⊢ ∑ i ∈ range M, 2 * (s i * ip (fun x => P i x / 2) g) = ∑ j ∈ range M, s j * ip (P j) g
    exact sc fun _ _ => by rw [q]; /-> x✝ : x✝¹ < M  ⊢ 2 * (s x✝¹ * (ip (P x✝¹) g / 2)) = s x✝¹ * ip (P x✝¹) g -/ ring
  --> e' : ∀ (g : Space → ℝ), Trial g → 2 * form₁ (fun x => κ / 2) (lc M s φ) g = ∑ j ∈ range M, s j * ip (P j) g
  have h1 := D _ (hv.add t) c
  --> h1 : (2 * ∑ i ∈ range n, c i * ip (χ i) fun x => v x + lc M s φ x) ≤ ((KE fun x => v x + lc M s φ x) + κ * ip (fun x => v x + lc M s φ x) fun x => v x + lc M s φ x) + quad n G c
  have h2 := form_add2 W hv t
  --> h2 : (form₁ (fun x => κ / 2) (fun x => v x + lc M s φ x) fun x => v x + lc M s φ x) = form₁ (fun x => κ / 2) v v + 2 * form₁ (fun x => κ / 2) (lc M s φ) v + form₁ (fun x => κ / 2) (lc M s φ) (lc M s φ)
  rw [form_k κ (hv.add t), form_k κ hv] at h2
  --> h2 : ((KE fun x => v x + lc M s φ x) + κ * ip (fun x => v x + lc M s φ x) fun x => v x + lc M s φ x) / 2 = (KE v + κ * ip v v) / 2 + … + …
  have h3 := quad_le p1 s; have h4 := quad_le p2 c
  --> h3 : quad M (fun i j => ip (P i) (φ j)) s ≤ quad M (fun i j => if i = j then Λ - 1 else 0) s
  --> h4 : quad n G c ≤ quad n (fun i j => (if i = j then 1 / d i else 0) + 1 / Λ * ∑ k ∈ range M, U i k * U j k) c
  rw [quad_add, quad_mul, quad_rows, quad_diagonal] at h4
  --> h4 : quad n G c ≤ ∑ i ∈ range n, 1 / d i * c i ^ 2 + 1 / Λ * ∑ k ∈ range M, (∑ i ∈ range n, U i k * c i) ^ 2
  rw [quad_diagonal, ← mul_sum, quad_eq] at h3
  --> h3 : ∑ i ∈ range M, s i * ∑ j ∈ range M, s j * ip (P i) (φ j) ≤ (Λ - 1) * ∑ i ∈ range M, s i ^ 2
  have h5 := e' _ t
  --> h5 : 2 * form₁ (fun x => κ / 2) (lc M s φ) (lc M s φ) = ∑ j ∈ range M, s j * ip (P j) (lc M s φ)
  rw [sc fun j hj => by rw [ip_lc' hφ (hP j hj).weight]] at h5
  --> h5 : … = ∑ i ∈ range M, s i * ∑ i_1 ∈ range M, s i_1 * ip (P i) (φ i_1)
  have h6 : ∑ i ∈ range n, c i * ip (χ i) (lc M s φ) = Λ * ∑ j ∈ range M, s j^2 := by
    simp only [ip_lc' hφ (hχ _), mul_sum]; rw [sum_comm]; refine sc fun j hj => ?_
    --> j : ℕ;  hj : j < M  ⊢ ∑ x ∈ range n, c x * (s j * ip (χ x) (φ j)) = Λ * s j ^ 2
    rw [sq, ← mul_assoc, ← hs, sum_mul]; /-> ⊢ ∑ x ∈ range n, c x * (s j * ip (χ x) (φ j)) = ∑ i ∈ range n, U i j * c i * s j -/ exact sc fun i hi => by rw [hU i hi j hj]; /-> i : ℕ;  hi : i < n  ⊢ c i * (s j * U i j) = U i j * c i * s j -/ ring
  simp only [ip_add (hχ _) hv t, mul_add, sum_add_distrib, h6] at h1
  --> h1 : 2 * ∑ x ∈ range n, c x * ip (χ x) v + 2 * (Λ * ∑ j ∈ range M, s j ^ 2) ≤ …
  have h7 : 2 * ∑ j ∈ range M, s j * ip (P j) v ≤ ∑ j ∈ range M, s j^2 + ∑ j ∈ range M, ip (P j) v^2 := by
    rw [mul_sum, ← sum_add_distrib]; /-> ⊢ ∑ i ∈ range M, 2 * (s i * ip (P i) v) ≤ ∑ x ∈ range M, (s x ^ 2 + ip (P x) v ^ 2) -/ exact sle fun j _ => by linarith [sq_nonneg (s j - ip (P j) v)]
  have h8 (i) : 1/d i * c i^2 = d i * ip (χ i) v^2 := by simp only [c]; by_cases h : d i = 0; simp [h]; /-> h : ¬d i = 0  ⊢ 1 / d i * (d i * ip (χ i) v) ^ 2 = d i * ip (χ i) v ^ 2 -/ field_simp
  have h9 (i) : c i * ip (χ i) v = d i * ip (χ i) v^2 := by simp only [c]; /-> ⊢ d i * ip (χ i) v * ip (χ i) v = d i * ip (χ i) v ^ 2 -/ ring
  have h10 (x : ℝ) : 1/Λ*(Λ^2*x) = Λ*x := by field_simp
  simp only [h8, hs, mul_pow, ← mul_sum, h10] at h4; simp only [h9] at h1
  --> h4 : quad n G c ≤ ∑ x ∈ range n, d x * ip (χ x) v ^ 2 + Λ * ∑ i ∈ range M, s i ^ 2
  --> h1 : 2 * ∑ x ∈ range n, d x * ip (χ x) v ^ 2 + 2 * (Λ * ∑ j ∈ range M, s j ^ 2) ≤ …
  linarith [e' v hv]
end QM
end
end

-- Module Fun
def Fun.Facts : Prop :=
  ((0 : ℕ) < (Numerics.«d_nP»)) ∧
  True
section
noncomputable section
namespace QM
open Finset Numerics Real
def dv (c : ℕ → ℕ → ℝ) := lc 3 (fun _ => 1) fun s => lc d_N (c s) (dic s)
def PF (k : ℕ) := dv (Pc k)
def VM (x : Space) := VV x + d_ms
lemma PF_hi {k} (h : d_M ≤ k) : PF k = lc d_N (d_Pg k) bg := by
  ext x; /-> x : Space  ⊢ PF k x = lc d_N (d_Pg k) bg x -/ simp [PF, dv, lc, sum_range_succ, Pc, not_lt.2 h, dic]
lemma ip_quad {n} {f k : ℕ → Space → ℝ} (hf : ∀ i, Trial (f i)) (hk : ∀ i, Trial (k i)) (t) : ip (lc n t f) (lc n t k) = quad n (fun i j => ip (f i) (k j)) t := by
  rw [ip_lc2 (fun i _ => hf i) (fun i _ => hk i), quad_eq]
lemma ip_sub {f g w : Space → ℝ} (hw : Weight w) (hf : Trial f) (hg : Trial g) : ip w (fun x => f x - g x) = ip w f - ip w g := by
  simp only [ip, mul_sub]; /-> ⊢ ∫ (x : Space), w x * f x - w x * g x = (∫ (x : Space), w x * f x) - ∫ (x : Space), w x * g x -/ exact integral_sub (by fun_prop) (by fun_prop)
lemma ip_sq {f g : Space → ℝ} (hf : Trial f) (hg : Trial g) (c : ℝ) : ip (fun x => f x - c * g x) (fun x => f x - c * g x) = ip f f - 2*c*ip f g + c^2*ip g g := by
  simp only [ip, ← integral_const_mul]; rw [← integral_sub (by fun_prop) (by fun_prop), ← integral_add (by fun_prop) (by fun_prop)]; congr 1; ext x; ring
variable (F : Bas.Facts)
include F
lemma t_dv (c) : Trial (dv c) := trial_lc fun s _ => trial_lc (t_dic F s)
lemma t_PF (k) : Trial (PF k) := t_dv F _
lemma w_VM : Weight VM := by have := t_VV F; unfold VM; /-> this : Trial VV  ⊢ Weight fun x => VV x + d_ms -/ fun_prop
lemma ip_dv {g} (hg : Trial g) (c) : ip g (dv c) = ∑ s ∈ range 3, ∑ i ∈ range d_N, c s i * ip g (dic s i) := by
  rw [dv, ip_lc' (fun s _ => trial_lc (t_dic F s)) hg.weight]; /-> ⊢ ∑ i ∈ range 3, 1 * ip g (lc d_N (c i) (dic i)) = ∑ s ∈ range 3, ∑ i ∈ range d_N, c s i * ip g (dic s i) -/ simp only [one_mul, ip_lc' (t_dic F _) hg.weight]
lemma dv_dic (c) {t j} (ht : t < 3) (hj : j < d_N) : ip (dv c) (dic t j) = ∑ s ∈ range 3, ∑ i ∈ range d_N, c s i * Numerics.gram t s j i := by
  rw [ip_comm, ip_dv F (t_dic F t j hj)]; /-> ⊢ ∑ s ∈ range 3, ∑ i ∈ range d_N, c s i * ip (dic t j) (dic s i) = … -/ exact sc fun s hs => sc fun i hi => by rw [gram_eq F ht hs hj hi]
lemma GP_eq (k) {t j} (ht : t < 3) (hj : j < d_N) : ip (PF k) (dic t j) = GP k t j := by
  rw [PF, dv_dic F _ ht hj, GP]; /-> ⊢ ∑ s ∈ range 3, ∑ i ∈ range d_N, Pc k s i * gram t s j i = ∑ s ∈ range (if k < d_M then 2 else 1), ∑ i ∈ range d_N, Pc k s i * gram t s j i -/ by_cases h : k < d_M <;> simp [Pc, h, sum_range_succ]
lemma PP_eq (k l) : ip (PF k) (PF l) = PP k l :=
  (ip_dv F (t_PF F k) _).trans (sc fun t ht => sc fun j hj => by rw [GP_eq F k ht hj])
lemma P_lc (k c) : ip (PF k) (lc d_N c bg) = ∑ j ∈ range d_N, c j * GP k 0 j :=
  (ip_lc' (t_bg F) (t_PF F k).weight).trans (sc fun j hj => by rw [← GP_eq F k (by norm_num) hj]; /-> ⊢ c j * ip (PF k) (bg j) = c j * ip (PF k) (dic 0 j) -/ rfl)
lemma form_b (α β : ℝ) {g} (hg : Trial g) (c) : form₁ (fun x => α * VV x + β) (lc d_N c bg) g = ∑ i ∈ range d_N, c i * (β * ip g (dic 0 i) + ip g (dic 1 i) + α * ip g (dic 2 i)) := by
  have := t_VV F
  --> this : Trial VV
  have T : ∀ i < d_N, Trial fun x => lg (bE i) (pt (d_bR i)) x + (α * VV x + β) * bg i x := fun i hi => by
    --> i : ℕ;  hi : i < d_N  ⊢ Trial fun x => lg (bE i) (pt (d_bR i)) x + (α * VV x + β) * bg i x
    have := t_bg F i hi; have := trial_lg (A := pt (d_bR i)) (F.1 i hi); /-> this✝ : Trial (bg i);  this : Trial (lg (bE i) (pt (d_bR i))) -/ fun_prop
  rw [form_lc (by fun_prop) (t_bg F) hg T (fun i hi => form_gs (F.1 i hi) (by fun_prop) hg), ip_lc T hg.weight]
  --> ⊢ ∑ i ∈ range d_N, c i * ip (fun x => lg (bE i) (pt (d_bR i)) x + (α * VV x + β) * bg i x) g = …
  refine sc fun i hi => ?_
  --> i : ℕ;  hi : i < d_N
  --> ⊢ c i * ip (fun x => lg (bE i) (pt (d_bR i)) x + (α * VV x + β) * bg i x) g = c i * (β * ip g (dic 0 i) + ip g (dic 1 i) + α * ip g (dic 2 i))
  have := t_dic F 0 i hi; have := t_dic F 1 i hi; have := t_dic F 2 i hi
  --> this✝¹ : Trial (dic 0 i);  this✝ : Trial (dic 1 i);  this : Trial (dic 2 i)
  congr 1; simp only [ip, ← integral_const_mul]; rw [← integral_add (by fun_prop) (by fun_prop), ← integral_add (by fun_prop) (by fun_prop)]
  --> ⊢ ∫ (x : Space), (lg (bE i) (pt (d_bR i)) x + (α * VV x + β) * bg i x) * g x = ∫ (a : Space), β * (g a * dic 0 i a) + g a * dic 1 i a + α * (g a * dic 2 i a)
  congr 1; ext x; simp [dic]; /-> x : Space  ⊢ … = β * (g x * bg i x) + g x * lg (bE i) (pt (d_bR i)) x + α * (g x * (VV x * bg i x)) -/ ring
lemma PF_lo {k} (h : k < d_M) {g} (hg : Trial g) : 2 * form₁ (fun _ => d_kap/2) (lc d_N (d_Pg k) bg) g = ip (PF k) g := by
  have := form_b F 0 (d_kap/2) hg (d_Pg k)
  --> this : form₁ (fun x => 0 * VV x + d_kap / 2) (lc d_N (d_Pg k) bg) g = ∑ i ∈ range d_N, d_Pg k i * (d_kap / 2 * ip g (dic 0 i) + ip g (dic 1 i) + 0 * ip g (dic 2 i))
  simp only [zero_mul, zero_add] at this
  --> this : form₁ (fun x => d_kap / 2) (lc d_N (d_Pg k) bg) g = ∑ x ∈ range d_N, d_Pg k x * (d_kap / 2 * ip g (dic 0 x) + ip g (dic 1 x) + 0)
  rw [this, ip_comm, PF, ip_dv F hg, sum_comm, mul_sum]; /-> ⊢ ∑ i ∈ range d_N, 2 * (d_Pg k i * (d_kap / 2 * ip g (dic 0 i) + ip g (dic 1 i) + 0)) = ∑ y ∈ range d_N, ∑ x ∈ range 3, Pc k x y * ip g (dic x y) -/ exact sc fun i _ => by simp [sum_range_succ, Pc, h]; /-> i : ℕ;  x✝ : i < d_N  ⊢ 2 * (d_Pg k i * (d_kap / 2 * ip g (dic 0 i) + ip g (dic 1 i))) = d_kap * d_Pg k i * ip g (dic 0 i) + 2 * d_Pg k i * ip g (dic 1 i) -/ ring
lemma R_eq (k) {g} (hg : Trial g) : ip (dv (Rc k)) g = form₁ VM (lc d_N (d_Ph k) bg) g + d_aa * ∑ j ∈ range d_M, PH j k * ip (PF j) g - ip (PF k) g := by
  have := form_b F 1 d_ms hg (d_Ph k)
  --> this : form₁ (fun x => 1 * VV x + d_ms) (lc d_N (d_Ph k) bg) g = ∑ i ∈ range d_N, d_Ph k i * (d_ms * ip g (dic 0 i) + ip g (dic 1 i) + 1 * ip g (dic 2 i))
  simp only [one_mul] at this
  --> this : form₁ (fun x => VV x + d_ms) (lc d_N (d_Ph k) bg) g = ∑ x ∈ range d_N, d_Ph k x * (d_ms * ip g (dic 0 x) + ip g (dic 1 x) + ip g (dic 2 x))
  unfold VM; rw [this]; simp only [ip_comm _ g, PF, ip_dv F hg, Rc, sub_mul, add_mul, sum_sub_distrib, sum_add_distrib]
  congr 2
  --> ⊢ ∑ x ∈ range 3, ∑ x_1 ∈ range d_N, (if x = 0 then d_ms else 1) * d_Ph k x_1 * ip g (dic x x_1) = ∑ x ∈ range d_N, d_Ph k x * (d_ms * ip g (dic 0 x) + ip g (dic 1 x) + ip g (dic 2 x))
  · rw [sum_comm]; /-> ⊢ ∑ y ∈ range d_N, ∑ x ∈ range 3, (if x = 0 then d_ms else 1) * d_Ph k y * ip g (dic x y) = … -/ exact sc fun i _ => by simp [sum_range_succ]; /-> i : ℕ;  x✝ : i < d_N  ⊢ d_ms * d_Ph k i * ip g (dic 0 i) + d_Ph k i * ip g (dic 1 i) + d_Ph k i * ip g (dic 2 i) = d_Ph k i * (d_ms * ip g (dic 0 i) + ip g (dic 1 i) + ip g (dic 2 i)) -/ ring
  --> ⊢ ∑ x ∈ range 3, ∑ x_1 ∈ range d_N, (d_aa * ∑ j ∈ range d_M, PH j k * Pc j x x_1) * ip g (dic x x_1) = d_aa * ∑ x ∈ range d_M, PH x k * ∑ s ∈ range 3, ∑ i ∈ range d_N, Pc x s i * ip g (dic s i)
  · simp only [mul_sum, sum_mul, mul_assoc, sum_comm (t := range d_M)]
lemma R_split (k) {g} (hg : Trial g) : ip (dv (Rc k)) g = ip (dv (R0 k)) g + d_aa * ∑ j ∈ range d_M, PH j k * ip (PF j) g := by
  have e (s i) : Rc k s i = R0 k s i + d_aa * ∑ j ∈ range d_M, PH j k * Pc j s i := by unfold Rc R0; /-> ⊢ (if s = 0 then d_ms else 1) * d_Ph k i + … - Pc k s i = (if s = 0 then d_ms else 1) * d_Ph k i - Pc k s i + d_aa * ∑ j ∈ range d_M, PH j k * Pc j s i -/ ring
  simp only [ip_comm _ g, PF, ip_dv F hg, e, add_mul, sum_add_distrib]
  --> ⊢ ∑ x ∈ range 3, ∑ x_1 ∈ range d_N, R0 k x x_1 * ip g (dic x x_1) + ∑ x ∈ range 3, ∑ x_1 ∈ range d_N, (d_aa * ∑ j ∈ range d_M, PH j k * Pc j x x_1) * ip g (dic x x_1) = ∑ x ∈ range 3, ∑ x_1 ∈ range d_N, R0 k x x_1 * ip g (dic x x_1) + d_aa * ∑ x ∈ range d_M, PH x k * ∑ s ∈ range 3, ∑ i ∈ range d_N, Pc x s i * ip g (dic s i)
  simp only [mul_sum, sum_mul, mul_assoc, sum_comm (t := range d_M)]
lemma R0_dv (k c) : ip (dv (R0 k)) (dv c) = ∑ t ∈ range 3, ∑ j ∈ range d_N, c t j * GR k t j :=
  (ip_dv F (t_dv F _) _).trans (sc fun t ht => sc fun j hj => by rw [dv_dic F _ ht hj, GR])
lemma RP_eq (k j) : ip (PF j) (dv (R0 k)) = RP k j := by rw [ip_comm, PF, R0_dv F, RP]
lemma RQ_eq (k j) : ip (PF j) (dv (Rc k)) = RQ k j := by
  rw [ip_comm, R_split F k (t_PF F j), ip_comm, RP_eq F]; /-> ⊢ RP k j + d_aa * ∑ j_1 ∈ range d_M, PH j_1 k * ip (PF j_1) (PF j) = RQ k j -/ simp only [PP_eq F, RQ]
lemma CC_eq (k l) : CC k l = ip (PF k) (lc d_N (d_Ph l) bg) - ip (dv (Rc k)) (lc d_N (d_Ph l) bg) + 1/d_dl * ip (dv (Rc k)) (dv (Rc l)) := by
  have e : ip (dv (R0 k)) (lc d_N (d_Ph l) bg) = ∑ j ∈ range d_N, d_Ph l j * GR k 0 j :=
    (ip_lc' (t_bg F) (t_dv F _).weight).trans (sc fun j hj => congrArg _ (dv_dic F _ (t := 0) (by norm_num) hj))
  rw [R_split F k (trial_lc (t_bg F)), ip_comm (dv (Rc k)), R_split F l (t_dv F _), ip_comm (dv (R0 l)), R_split F k (t_dv F _), e, R0_dv F]
  --> ⊢ CC k l = ip (PF k) (lc d_N (d_Ph l) bg) - (∑ j ∈ range d_N, d_Ph l j * GR k 0 j + d_aa * ∑ j ∈ range d_M, PH j k * ip (PF j) (lc d_N (d_Ph l) bg)) + 1 / d_dl * (∑ t ∈ range 3, ∑ j ∈ range d_N, R0 l t j * GR k t j + d_aa * ∑ j ∈ range d_M, PH j k * ip (PF j) (dv (R0 l)) + d_aa * ∑ j ∈ range d_M, PH j l * ip (PF j) (dv (Rc k)))
  simp only [P_lc F, ← PH.eq_1, RP_eq F, RQ_eq F, CC]
lemma goerisch (H : ∀ v, Trial v → d_dl * ip v v ≤ form₁ VM v v + d_aa * ∑ j ∈ range d_M, ip (PF j) v^2) {u} (hu : Trial u) :
    quad d_nP YY (fun k => ip (PF k) u) ≤ form₁ VM u u := by
  set z := fun k => ip (PF k) u
  --> ⊢ quad d_nP YY z ≤ form₁ VM u u
  obtain ⟨hM, -, -, hd, -⟩ := F.2.2.2.1
  --> hM : d_M ≤ d_nP;  hd : 0 < d_dl
  let t := fun i => ∑ a ∈ range d_nP, z a * d_TT a i
  have tb (k) : Trial (lc d_N (d_Ph k) bg) := trial_lc (t_bg F)
  let φ := lc d_nP t fun k => lc d_N (d_Ph k) bg
  let r := lc d_nP t fun k => dv (Rc k)
  let p := lc d_nP t PF
  have tφ : Trial φ := trial_lc fun k _ => tb k
  have tr : Trial r := trial_lc fun k _ => t_dv F _
  have tp : Trial p := trial_lc fun k _ => t_PF F _
  have E (g) (hg : Trial g) : ip r g = form₁ VM φ g + d_aa * ∑ j ∈ range d_M, ip (PF j) φ * ip (PF j) g - ip p g := by
    have := form₁_sum_sum (w_VM F) (range d_nP) (range 1) t (fun _ => 1) (w := fun _ => g) (fun i _ => tb i) (fun _ _ => hg)
    --> this : (form₁ VM (fun x => ∑ i ∈ range d_nP, t i * lc d_N (d_Ph i) bg x) fun x => ∑ j ∈ range 1, 1 * g x) = ∑ i ∈ range d_nP, ∑ j ∈ range 1, t i * form₁ VM (lc d_N (d_Ph i) bg) g * 1
    simp only [sum_range_one, one_mul, mul_one] at this
    --> this : (form₁ VM … fun x => g x) = ∑ x ∈ range d_nP, t x * form₁ VM (lc d_N (d_Ph x) bg) g
    rw [ip_lc (fun k _ => t_dv F _) hg.weight, ip_lc (fun k _ => t_PF F _) hg.weight]
    --> ⊢ ∑ i ∈ range d_nP, t i * ip (dv (Rc i)) g = … - ∑ i ∈ range d_nP, t i * ip (PF i) g
    simp only [R_eq F _ hg, mul_sub, mul_add, sum_sub_distrib, sum_add_distrib]; congr 2
    --> ⊢ ∑ x ∈ range d_nP, t x * form₁ VM (lc d_N (d_Ph x) bg) g = form₁ VM φ g
    · exact this.symm
    --> ⊢ ∑ x ∈ range d_nP, t x * (d_aa * ∑ j ∈ range d_M, PH j x * ip (PF j) g) = …
    · simp only [φ, ip_lc' (fun k _ => tb k) (t_PF F _).weight, P_lc F, ← PH.eq_1, mul_sum, sum_mul]
      --> ⊢ ∑ x ∈ range d_nP, ∑ i ∈ range d_M, t x * (d_aa * (PH i x * ip (PF i) g)) = ∑ x ∈ range d_M, ∑ i ∈ range d_nP, d_aa * (t i * PH x i * ip (PF x) g)
      rw [sum_comm]; /-> ⊢ ∑ y ∈ range d_M, ∑ x ∈ range d_nP, t x * (d_aa * (PH y x * ip (PF y) g)) = … -/ exact sc fun _ _ => sc fun _ _ => by ring
  have C : quad d_nP CC t = ip p φ - ip r φ + 1/d_dl * ip r r := by
    rw [ip_quad (t_PF F) tb, ip_quad (fun _ => t_dv F _) tb, ip_quad (fun _ => t_dv F _) (fun _ => t_dv F _), ← quad_mul, ← quad_sub, ← quad_add]
    --> ⊢ quad d_nP CC t = quad d_nP (fun i j => ip (PF i) (lc d_N (d_Ph j) bg) - ip (dv (Rc i)) (lc d_N (d_Ph j) bg) + 1 / d_dl * ip (dv (Rc i)) (dv (Rc j))) t
    exact quad_congr (fun k _ l _ => CC_eq F k l) _
  have Y : quad d_nP YY z = 2 * ip p u - quad d_nP CC t - d_aa * ∑ j ∈ range d_M, ip (PF j) u^2 := by
    unfold YY; rw [quad_sub, quad_sub, quad_mul, quad_diagonal]; congr 1; congr 1
    --> ⊢ 2 * quad d_nP d_TT z = 2 * ip p u
    · rw [ip_lc (fun k _ => t_PF F _) hu.weight, quad, sum_comm]; /-> ⊢ 2 * ∑ y ∈ range d_nP, ∑ x ∈ range d_nP, z x * d_TT x y * z y = 2 * ∑ i ∈ range d_nP, t i * ip (PF i) u -/ simp only [t, sum_mul, z]
    --> ⊢ quad d_nP (fun a b => ∑ i ∈ range d_nP, d_TT a i * CT b i) z = quad d_nP CC t
    · rw [quad_conj]; /-> ⊢ … = ∑ a ∈ range d_nP, ∑ b ∈ range d_nP, (z a * ∑ i ∈ range d_nP, ∑ j ∈ range d_nP, d_TT a i * CC i j * d_TT b j) * z b -/ simp only [quad, CT, mul_sum, mul_assoc]
    --> ⊢ ∑ i ∈ range d_nP, (if i < d_M then d_aa else 0) * z i ^ 2 = d_aa * ∑ j ∈ range d_M, ip (PF j) u ^ 2
    · simp only [ite_mul, zero_mul, ← sum_filter, mul_sum]; congr 1; ext j; simp; /-> j : ℕ  ⊢ j < d_M → j < d_nP -/ omega
  clear_value φ r p
  have tv : Trial fun x => u x - φ x := by fun_prop
  have h1 := form_add2 (w_VM F) tv tφ
  --> h1 : (form₁ VM (fun x => u x - φ x + φ x) fun x => u x - φ x + φ x) = ((form₁ VM (fun x => u x - φ x) fun x => u x - φ x) + 2 * form₁ VM φ fun x => u x - φ x) + form₁ VM φ φ
  simp only [sub_add_cancel] at h1
  --> h1 : (form₁ VM (fun x => u x) fun x => u x) = …
  have h2 := H _ tv; have h3 := E _ tv; have h4 := E _ tφ
  --> h2 : (d_dl * ip (fun x => u x - φ x) fun x => u x - φ x) ≤ (form₁ VM (fun x => u x - φ x) fun x => u x - φ x) + d_aa * ∑ j ∈ range d_M, (ip (PF j) fun x => u x - φ x) ^ 2
  --> h3 : (ip r fun x => u x - φ x) = ((form₁ VM φ fun x => u x - φ x) + d_aa * ∑ j ∈ range d_M, ip (PF j) φ * ip (PF j) fun x => u x - φ x) - ip p fun x => u x - φ x
  --> h4 : ip r φ = form₁ VM φ φ + d_aa * ∑ j ∈ range d_M, ip (PF j) φ * ip (PF j) φ - ip p φ
  rw [ip_sub tp.weight hu tφ] at h3
  --> h3 : (ip r fun x => u x - φ x) = … - (ip p u - ip p φ)
  have h5 := div_nonneg ((ip_nn _).trans_eq (ip_sq tr tv (-d_dl))) hd.le
  --> h5 : 0 ≤ ((ip r r - 2 * -d_dl * ip r fun x => u x - φ x) + (-d_dl) ^ 2 * ip (fun x => u x - φ x) fun x => u x - φ x) / d_dl
  have e (a b c : ℝ) : (a-2*(-d_dl)*b+(-d_dl)^2*c)/d_dl = 1/d_dl*a+2*b+d_dl*c := by field_simp; /-> ⊢ a - -(2 * d_dl * b) + d_dl ^ 2 * c = a + 2 * d_dl * b + d_dl ^ 2 * c -/ ring
  rw [e] at h5
  --> h5 : 0 ≤ (1 / d_dl * ip r r + 2 * ip r fun x => u x - φ x) + d_dl * ip (fun x => u x - φ x) fun x => u x - φ x
  have h6 : ∑ j ∈ range d_M, ip (PF j) u^2 = ∑ j ∈ range d_M, ip (PF j) (fun x => u x - φ x)^2 + 2 * ∑ j ∈ range d_M, ip (PF j) φ * ip (PF j) (fun x => u x - φ x) + ∑ j ∈ range d_M, ip (PF j) φ * ip (PF j) φ := by
    simp only [mul_sum, ← sum_add_distrib]; /-> ⊢ ∑ j ∈ range d_M, ip (PF j) u ^ 2 = ∑ x ∈ range d_M, ((ip (PF x) fun x => u x - φ x) ^ 2 + 2 * (ip (PF x) φ * ip (PF x) fun x => u x - φ x) + ip (PF x) φ * ip (PF x) φ) -/ exact sc fun j _ => by rw [ip_sub (t_PF F j).weight hu tφ]; /-> j : ℕ;  x✝ : j < d_M  ⊢ ip (PF j) u ^ 2 = (ip (PF j) u - ip (PF j) φ) ^ 2 + 2 * (ip (PF j) φ * (ip (PF j) u - ip (PF j) φ)) + ip (PF j) φ * ip (PF j) φ -/ ring
  rw [Y, C, h6]; /-> ⊢ 2 * ip p u - (ip p φ - ip r φ + 1 / d_dl * ip r r) - d_aa * ((∑ j ∈ range d_M, (ip (PF j) fun x => u x - φ x) ^ 2 + 2 * ∑ j ∈ range d_M, ip (PF j) φ * ip (PF j) fun x => u x - φ x) + ∑ j ∈ range d_M, ip (PF j) φ * ip (PF j) φ) ≤ form₁ VM u u -/ linarith
end QM
end
end

-- Module Cell
def Cell.Facts : Prop :=
  ((∀ «a» : ℕ, «a» < (11 : ℕ) → ((0 : ℝ) < (Numerics.«d_hy» «a»))) ∧ (∀ «i» : ℕ, «i» < (Numerics.«d_nl») → (∀ «a» : ℕ, «a» < (11 : ℕ) → (((0 : ℕ) < (Numerics.«d_kn» «i» «a»)) ∧ (((0 : ℝ) ≤ (Numerics.«d_mesh» (Numerics.«d_k0» «i» «a»))) ∧ (((0 : ℝ) ≤ (Numerics.«d_mesh» … (the rest restates the numerics in Lean)
section
noncomputable section
namespace QM
open Finset Numerics Real
def Vr (a : ℕ) (r : ℝ) : ℝ := ∑ k ∈ range d_nV, vcA a k * exp (-vE k * r^2)
lemma VV_eq (F : Bas.Facts) (x) : VV x = ∑ a ∈ range 11, Vr a ‖x - XA a‖ := by
  simp only [Vr]; rw [sum_comm]; /-> ⊢ VV x = ∑ y ∈ range d_nV, ∑ x_1 ∈ range 11, vcA x_1 y * rexp (-vE y * ‖x - XA x_1‖ ^ 2) -/ exact sc fun k hk => by simp [vcA, (F.2.1 k hk).2, vg, gs]
lemma ae_off : ∀ᵐ x : Space, ∀ a, 0 < ‖x - XA a‖ :=
  ae_all_iff.2 fun a => (volume.ae_ne (XA a)).mono fun _ h => norm_pos_iff.2 (sub_ne_zero.2 h)
def ca (i : ℕ) (k : Fin 3) := d_lo i k
def cb (i : ℕ) (k : Fin 3) := d_hi i k
lemma ico_int {a b : ℝ} (h : a < b) (f : ℝ → ℝ) : ∫ y in Set.Ico a b, f y = ∫ y in a..b, f y := by
  rw [intervalIntegral.integral_of_le h.le, integral_Ico_eq_integral_Ioc]
lemma cosI_eq {a b : ℝ} (h : a < b) (m) : ∫ y in Set.Ico a b, cm m y = cosI m a b := by
  rw [ico_int h]; simp only [cm, cosineMode, cosI, sub_neg_eq_add, show (16:ℝ)+16 = 32 by norm_num]; split_ifs with e
  --> e : m = 0  ⊢ ∫ (y : ℝ) in a..b, 1 / √32 * cos (↑m * (π / 32 * (y + 16))) = (b - a) / √32
  · simp [e]; /-> ⊢ (b - a) * (√32)⁻¹ = (b - a) / √32 -/ ring
  --> e : ¬m = 0
  --> ⊢ ∫ (y : ℝ) in a..b, √2 / √32 * cos (↑m * (π / 32 * (y + 16))) = √2 / √32 * (sin (↑m * (π / 32 * (b + 16))) - sin (↑m * (π / 32 * (a + 16)))) / (↑m * π / 32)
  rw [intervalIntegral.integral_const_mul, intervalIntegral.integral_comp_add_right (fun y => cos (m*(π/32*y)))]
  --> ⊢ √2 / √32 * ∫ (x : ℝ) in a + 16..b + 16, cos (↑m * (π / 32 * x)) = …
  simp only [← mul_assoc]; rw [intervalIntegral.integral_comp_mul_left cos (by positivity), integral_cos, smul_eq_mul]; /-> ⊢ √2 / √32 * ((↑m * (π / 32))⁻¹ * (sin (↑m * (π / 32) * (b + 16)) - sin (↑m * (π / 32) * (a + 16)))) = √2 / √32 * (sin (↑m * (π / 32) * (b + 16)) - sin (↑m * (π / 32) * (a + 16))) / (↑m * π / 32) -/ ring
lemma erf_int {a b p : ℝ} (h : a < b) (hp : 0 < p) (c) : ∫ y in Set.Ico a b, exp (-p*(y-c)^2) = √π/(2*√p)*(Numerics.erf (√p*(b-c)) - Numerics.erf (√p*(a-c))) := by
  rw [ico_int h, intervalIntegral.integral_comp_sub_right (fun y => exp (-p*y^2))]
  --> ⊢ ∫ (x : ℝ) in a - c..b - c, rexp (-p * x ^ 2) = √π / (2 * √p) * (erf (√p * (b - c)) - erf (√p * (a - c)))
  have e (y : ℝ) : -p*y^2 = -(√p*y)^2 := by rw [mul_pow, sq_sqrt hp.le]; /-> ⊢ -p * y ^ 2 = -(p * y ^ 2) -/ ring
  simp only [e]; rw [intervalIntegral.integral_comp_mul_left (fun y => exp (-y^2)) (by positivity), Numerics.erf, Numerics.erf, ← mul_sub,
    intervalIntegral.integral_interval_sub_left (Continuous.intervalIntegrable (by fun_prop) _ _) (Continuous.intervalIntegrable (by fun_prop) _ _), smul_eq_mul, ← mul_assoc]
  --> ⊢ (√p)⁻¹ * ∫ (x : ℝ) in √p * (a - c)..√p * (b - c), rexp (-x ^ 2) = √π / (2 * √p) * (2 / √π) * ∫ (x : ℝ) in √p * (a - c)..√p * (b - c), rexp (-x ^ 2)
  congr 1; /-> ⊢ (√p)⁻¹ = √π / (2 * √p) * (2 / √π) -/ field_simp
lemma cH_eq (i j q) : cH (max i j) (min i j) q = ∑ m ∈ range d_KK, exp (-d_ht q*(m*π/32)^2) * cI i m * cI j m := by
  rw [cH, if_neg (by omega)]; refine sc fun m _ => ?_
  --> m : ℕ;  x✝ : m < d_KK
  --> ⊢ cJ q (max i j) m * cI (min i j) m = rexp (-d_ht q * (↑m * π / 32) ^ 2) * cI i m * cI j m
  rcases le_total i j with h | h
  --> h : i ≤ j
  · rw [max_eq_right h, min_eq_left h, cJ]; /-> ⊢ rexp (-d_ht q * (↑m * π / 32) ^ 2) * cI j m * cI i m = rexp (-d_ht q * (↑m * π / 32) ^ 2) * cI i m * cI j m -/ ring
  --> h : j ≤ i
  · rw [max_eq_left h, min_eq_right h, cJ]
lemma mono_int {V W u : Space → ℝ} (hV : Weight V) (hW : Weight W) (hu : Test u) (h : ∀ᵐ x, V x ≤ W x) : ∫ x, V x * u x^2 ≤ ∫ x, W x * u x^2 :=
  integral_mono_ae (by fun_prop) (by fun_prop) (h.mono fun _ h => mul_le_mul_of_nonneg_right h (sq_nonneg _))
lemma hardy_sum {h : ℕ → ℝ} (hh : ∀ a < 11, 0 < h a) {V W u : Space → ℝ} (hV : Weight V) (hW : Weight W) (hu : Test u)
    (H : ∀ᵐ x, V x ≤ W x + ∑ a ∈ range 11, h a / ‖x - XA a‖^2) : ∫ x, V x * u x^2 ≤ (∫ x, W x * u x^2) + 4 * (∑ a ∈ range 11, h a) * KE u := by
  refine (mono_int hV (by fun_prop) hu H).trans ?_
  --> ⊢ ∫ (x : Space), (W x + ∑ a ∈ range 11, h a / ‖x - XA a‖ ^ 2) * u x ^ 2 ≤ …
  simp only [add_mul, sum_mul, mul_sum, div_eq_mul_one_div (h _), mul_assoc]
  --> ⊢ ∫ (x : Space), W x * u x ^ 2 + ∑ x_1 ∈ range 11, h x_1 * (1 / ‖x - XA x_1‖ ^ 2 * u x ^ 2) ≤ (∫ (x : Space), W x * u x ^ 2) + ∑ x ∈ range 11, 4 * (h x * KE u)
  rw [integral_add (by fun_prop) (by fun_prop), integral_finsetSum _ fun _ _ => by fun_prop]
  --> ⊢ (∫ (a : Space), W a * u a ^ 2) + ∑ i ∈ range 11, ∫ (a : Space), h i * (1 / ‖a - XA i‖ ^ 2 * u a ^ 2) ≤ …
  refine add_le_add le_rfl (sle fun a ha => ?_)
  --> a : ℕ;  ha : a < 11  ⊢ ∫ (a_1 : Space), h a * (1 / ‖a_1 - XA a‖ ^ 2 * u a_1 ^ 2) ≤ 4 * (h a * KE u)
  rw [integral_const_mul, KE]; /-> ⊢ h a * ∫ (a_1 : Space), 1 / ‖a_1 - XA a‖ ^ 2 * u a_1 ^ 2 ≤ 4 * (h a * ∫ (x : Space), gradSq u x) -/ linarith [mul_le_mul_of_nonneg_left (hardy hu (XA a)) (hh a ha).le]
variable (F : Bas.Facts) (G : Cell.Facts)
include F G
lemma cover (x : Space) (hx : ∀ a, 0 < ‖x - XA a‖) : 0 ≤ VV x + ∑ a ∈ range 11, d_hy a / ‖x - XA a‖^2 + d_dd + d_aa * ∑ i ∈ range d_nc, d_cw i * ind (ca i) (cb i) x := by
  obtain ⟨⟨hy, g1⟩, g2, g3, ⟨o1, o2, o3, o4, o5, o6⟩, g5, -⟩ := G
  --> hy : ∀ a < 11, 0 < d_hy a
  --> g1 : ∀ i < d_nl, ∀ a < 11, 0 < d_kn i a ∧ 0 ≤ d_mesh (d_k0 i a) ∧ 0 ≤ d_mesh (d_k0 i a + d_kn i a) ∧ (d_mesh (d_k0 i a) = 0 ∨ d_mesh (d_k0 i a) ^ 2 ≤ ∑ k ∈ range 3, max 0 (max (d_lo i k - nX a k) (nX a k - d_hi i k)) ^ 2) ∧ ∑ k ∈ range 3, max (d_hi i k - nX a k) (nX a k - d_lo i k) ^ 2 ≤ d_mesh (d_k0 i a + d_kn i a) ^ 2 ∧ ∀ j < d_kn i a, d_cv i a ≤ vlo a (d_k0 i a + j)
  --> g2 : ∀ i < d_nl, 0 ≤ ∑ a ∈ range 11, d_cv i a + d_dd + d_aa * if i < d_nc then d_cw i else 0
  --> g3 : ∀ i < d_nn, i < d_nl ∨ d_ch i 0 < i ∧ d_ch i 1 < i ∧ d_ax i < 3 ∧ ∀ k < 3, d_lo (d_ch i 0) k = d_lo i k ∧ d_hi (d_ch i 1) k = d_hi i k ∧ (d_hi (d_ch i 0) k = if k = d_ax i then d_lo (d_ch i 1) k else d_hi i k) ∧ (k = d_ax i ∨ d_lo (d_ch i 1) k = d_lo i k)
  --> o1 : 0 < d_nn;  o2 : d_ko < d_nm;  o3 : 0 ≤ d_mesh d_ko;  o4 : 0 ≤ ∑ a ∈ range 11, d_vo a + d_dd
  --> o5 : ∀ a < 11, ∀ k < 3, d_lo (d_nn - 1) k + d_mesh d_ko < nX a k ∧ nX a k + d_mesh d_ko < d_hi (d_nn - 1) k
  --> o6 : ∀ a < 11, ∀ j < d_nm - d_ko, d_vo a ≤ vlo a (d_ko + j)
  --> g5 : ∀ i < d_nc, 0 < d_cw i ∧ ∀ k < 3, -16 ≤ d_lo i k ∧ d_lo i k < d_hi i k ∧ d_hi i k ≤ 16 ∧ d_lo i k = d_il (d_iv i k) ∧ d_hi i k = d_ih (d_iv i k) ∧ d_cw i * (d_hi i k - d_lo i k) ^ 2 ≤ d_eta * π ^ 2
  obtain ⟨-, -, ha, -, -, -, m0⟩ := F.2.2.2.1
  --> ha : 0 < d_aa;  m0 : d_mesh d_nm = 0
  rw [VV_eq F, ← sum_add_distrib]
  --> ⊢ 0 ≤ ∑ x_1 ∈ range 11, (Vr x_1 ‖x - XA x_1‖ + d_hy x_1 / ‖x - XA x_1‖ ^ 2) + d_dd + …
  have env (a) (ha : a < 11) (k n B) (c : ∀ i < n, B ≤ vlo a (k+i)) (n0 : 0 < n) (k0 : 0 ≤ d_mesh k) (l : d_mesh k ≤ ‖x - XA a‖) (u : d_mesh (k+n) = 0 ∨ ‖x - XA a‖ ≤ d_mesh (k+n)) : B ≤ Vr a ‖x - XA a‖ + d_hy a / ‖x - XA a‖^2 := by
    have := Minorant.le (g := fun i => d_mesh (k+i)) (n := 6) ((minorant_poles (d_hy a) 0 (.inl (hy a ha))).add (.sum fun j hj => minorant_gaussian (vcA a j) (F.2.1 j hj).1.le)) c n0 k0 (hx a) l u
    --> this : B ≤ d_hy a / ‖x - XA a‖ ^ 2 + 0 / ‖x - XA a‖ + ∑ j ∈ range d_nV, vcA a j * rexp (-vE j * ‖x - XA a‖ ^ 2)
    rw [zero_div] at this; unfold Vr; /-> this : B ≤ d_hy a / ‖x - XA a‖ ^ 2 + 0 + ∑ j ∈ range d_nV, vcA a j * rexp (-vE j * ‖x - XA a‖ ^ 2)  ⊢ B ≤ ∑ k ∈ range d_nV, vcA a k * rexp (-vE k * ‖x - XA a‖ ^ 2) + d_hy a / ‖x - XA a‖ ^ 2 -/ linarith
  have nn : ∀ i ∈ range d_nc, 0 ≤ d_cw i * ind (ca i) (cb i) x := fun i hi => mul_nonneg (g5 i (mem_range.1 hi)).1.le (ind_nn x)
  by_cases h : ∃ i, i < d_nn ∧ x ∈ cuboid (ca i) (cb i)
  swap
  --> h : ¬∃ i < d_nn, x ∈ cuboid (ca i) (cb i)
  · have := sle fun a ha => env a ha _ _ _ (o6 a ha) (by omega) o3 (by
      --> a : ℕ;  ha : a < 11  ⊢ d_mesh d_ko ≤ ‖x - XA a‖
      by_contra! H
      --> H : ‖x - XA a‖ < d_mesh d_ko  ⊢ False
      refine h ⟨d_nn-1, by omega, fun k => ?_⟩
      --> k : Fin 3  ⊢ x.ofLp k ∈ Set.Ico (ca (d_nn - 1) k) (cb (d_nn - 1) k)
      have := abs_lt.1 ((PiLp.norm_apply_le (x - XA a) k).trans_lt H)
      --> this : -d_mesh d_ko < (x - XA a).ofLp k ∧ (x - XA a).ofLp k < d_mesh d_ko
      simp only [PiLp.sub_apply, XA, pt_apply] at this
      --> this : -d_mesh d_ko < x.ofLp k - nX a ↑k ∧ x.ofLp k - nX a ↑k < d_mesh d_ko
      have o := o5 a ha k k.2
      --> o : d_lo (d_nn - 1) ↑k + d_mesh d_ko < nX a ↑k ∧ nX a ↑k + d_mesh d_ko < d_hi (d_nn - 1) ↑k
      constructor <;> simp only [ca, cb] <;> linarith [o.1, o.2, this.1, this.2]) (.inl (by rwa [Nat.add_sub_cancel' o2.le]))
    --> this : ∑ i ∈ range 11, d_vo i ≤ ∑ i ∈ range 11, (Vr i ‖x - XA i‖ + d_hy i / ‖x - XA i‖ ^ 2)
    linarith [mul_nonneg ha.le (sum_nonneg nn)]
  --> h : ∃ i < d_nn, x ∈ cuboid (ca i) (cb i)
  obtain ⟨i, hi, h⟩ := h
  --> i : ℕ;  hi : i < d_nn;  h : x ∈ cuboid (ca i) (cb i)
  induction i using Nat.strong_induction_on with | _ i ih =>
  --> ih : ∀ m < i, m < d_nn → x ∈ cuboid (ca m) (cb m) → 0 ≤ ∑ x_1 ∈ range 11, (Vr x_1 ‖x - XA x_1‖ + d_hy x_1 / ‖x - XA x_1‖ ^ 2) + d_dd + d_aa * ∑ i ∈ range d_nc, d_cw i * ind (ca i) (cb i) x
  rcases g3 i hi with hl | ⟨c0, c1, ax, c⟩
  --> hl : i < d_nl
  · have d (a) : ‖x - XA a‖^2 = ∑ k : Fin 3, (x k - nX a k)^2 := by simp [EuclideanSpace.real_norm_sq_eq, XA]
    have := sle (n := 11) fun a ha => show d_cv i a ≤ Vr a ‖x - XA a‖ + d_hy a / ‖x - XA a‖^2 by
      obtain ⟨q1, q2, q3, q4, q5, q6⟩ := g1 i hl a ha
      --> q1 : 0 < d_kn i a;  q2 : 0 ≤ d_mesh (d_k0 i a);  q3 : 0 ≤ d_mesh (d_k0 i a + d_kn i a)
      --> q4 : d_mesh (d_k0 i a) = 0 ∨ d_mesh (d_k0 i a) ^ 2 ≤ ∑ k ∈ range 3, max 0 (max (d_lo i k - nX a k) (nX a k - d_hi i k)) ^ 2
      --> q5 : ∑ k ∈ range 3, max (d_hi i k - nX a k) (nX a k - d_lo i k) ^ 2 ≤ d_mesh (d_k0 i a + d_kn i a) ^ 2
      --> q6 : ∀ j < d_kn i a, d_cv i a ≤ vlo a (d_k0 i a + j)
      refine env a ha _ _ _ q6 q1 q2 ?_ (.inr ?_)
      --> ⊢ d_mesh (d_k0 i a) ≤ ‖x - XA a‖
      · rcases q4 with e | q4
        --> e : d_mesh (d_k0 i a) = 0
        · rw [e]; /-> ⊢ 0 ≤ ‖x - XA a‖ -/ positivity
        --> q4 : d_mesh (d_k0 i a) ^ 2 ≤ ∑ k ∈ range 3, max 0 (max (d_lo i k - nX a k) (nX a k - d_hi i k)) ^ 2
        refine (sq_le_sq₀ q2 (norm_nonneg _)).1 (q4.trans ?_)
        --> ⊢ ∑ k ∈ range 3, max 0 (max (d_lo i k - nX a k) (nX a k - d_hi i k)) ^ 2 ≤ ‖x - XA a‖ ^ 2
        rw [d, sum_range]; refine sum_le_sum fun k _ => ?_
        --> k : Fin 3;  x✝ : k ∈ univ
        --> ⊢ max 0 (max (d_lo i ↑k - nX a ↑k) (nX a ↑k - d_hi i ↑k)) ^ 2 ≤ (x.ofLp k - nX a ↑k) ^ 2
        obtain ⟨l, u⟩ := h k; simp only [ca, cb] at l u
        --> l : d_lo i ↑k ≤ x.ofLp k;  u : x.ofLp k < d_hi i ↑k
        rw [← sq_abs (x k - _)]; /-> ⊢ max 0 (max (d_lo i ↑k - nX a ↑k) (nX a ↑k - d_hi i ↑k)) ^ 2 ≤ |x.ofLp k - nX a ↑k| ^ 2 -/ exact pow_le_pow_left₀ (le_max_left _ _) (max_le (abs_nonneg _) (max_le (by linarith [le_abs_self (x k - nX a k)]) (by linarith [neg_abs_le (x k - nX a k)]))) _
      --> ⊢ ‖x - XA a‖ ≤ d_mesh (d_k0 i a + d_kn i a)
      · refine (sq_le_sq₀ (norm_nonneg _) q3).1 (le_trans ?_ q5)
        --> ⊢ ‖x - XA a‖ ^ 2 ≤ ∑ k ∈ range 3, max (d_hi i k - nX a k) (nX a k - d_lo i k) ^ 2
        rw [d, sum_range]; refine sum_le_sum fun k _ => ?_
        --> k : Fin 3;  x✝ : k ∈ univ
        --> ⊢ (x.ofLp k - nX a ↑k) ^ 2 ≤ max (d_hi i ↑k - nX a ↑k) (nX a ↑k - d_lo i ↑k) ^ 2
        obtain ⟨l, u⟩ := h k; simp only [ca, cb] at l u
        --> l : d_lo i ↑k ≤ x.ofLp k;  u : x.ofLp k < d_hi i ↑k
        apply sq_le_sq' <;> grind
    --> this : ∑ i_1 ∈ range 11, d_cv i i_1 ≤ ∑ i ∈ range 11, (Vr i ‖x - XA i‖ + d_hy i / ‖x - XA i‖ ^ 2)
    have w : (if i < d_nc then d_cw i else 0) ≤ ∑ i ∈ range d_nc, d_cw i * ind (ca i) (cb i) x := by
      split_ifs with e
      --> e : i < d_nc  ⊢ d_cw i ≤ ∑ i ∈ range d_nc, d_cw i * ind (ca i) (cb i) x
      · exact le_trans (by simp [ind, h]) (single_le_sum nn (mem_range.2 e))
      --> e : ¬i < d_nc  ⊢ 0 ≤ ∑ i ∈ range d_nc, d_cw i * ind (ca i) (cb i) x
      · exact sum_nonneg nn
    linarith [g2 i hl, mul_le_mul_of_nonneg_left w ha.le]
  --> c0 : d_ch i 0 < i;  c1 : d_ch i 1 < i;  ax : d_ax i < 3
  --> c : ∀ k < 3, d_lo (d_ch i 0) k = d_lo i k ∧ d_hi (d_ch i 1) k = d_hi i k ∧ (d_hi (d_ch i 0) k = if k = d_ax i then d_lo (d_ch i 1) k else d_hi i k) ∧ (k = d_ax i ∨ d_lo (d_ch i 1) k = d_lo i k)
  by_cases s : x ⟨_, ax⟩ < d_lo (d_ch i 1) (d_ax i)
  --> s : x.ofLp ⟨d_ax i, ax⟩ < d_lo (d_ch i 1) (d_ax i)
  · refine ih _ c0 (by omega) fun k => ?_
    --> k : Fin 3  ⊢ x.ofLp k ∈ Set.Ico (ca (d_ch i 0) k) (cb (d_ch i 0) k)
    obtain ⟨e1, -, e3, -⟩ := c k k.2
    --> e1 : d_lo (d_ch i 0) ↑k = d_lo i ↑k
    --> e3 : d_hi (d_ch i 0) ↑k = if ↑k = d_ax i then d_lo (d_ch i 1) ↑k else d_hi i ↑k
    rw [ca, cb, e1, e3]; refine ⟨(h k).1, ?_⟩
    --> ⊢ x.ofLp k < if ↑k = d_ax i then d_lo (d_ch i 1) ↑k else d_hi i ↑k
    split_ifs with e
    --> e : ↑k = d_ax i  ⊢ x.ofLp k < d_lo (d_ch i 1) ↑k
    · obtain rfl : k = ⟨_, ax⟩ := Fin.ext e
      --> e1 : d_lo (d_ch i 0) ↑⟨d_ax i, ax⟩ = d_lo i ↑⟨d_ax i, ax⟩
      --> e3 : d_hi (d_ch i 0) ↑⟨d_ax i, ax⟩ = if ↑⟨d_ax i, ax⟩ = d_ax i then d_lo (d_ch i 1) ↑⟨d_ax i, ax⟩ else d_hi i ↑⟨d_ax i, ax⟩
      --> e : ↑⟨d_ax i, ax⟩ = d_ax i  ⊢ x.ofLp ⟨d_ax i, ax⟩ < d_lo (d_ch i 1) ↑⟨d_ax i, ax⟩
      exact s
    --> e : ¬↑k = d_ax i  ⊢ x.ofLp k < d_hi i ↑k
    · exact (h k).2
  --> s : ¬x.ofLp ⟨d_ax i, ax⟩ < d_lo (d_ch i 1) (d_ax i)
  · refine ih _ c1 (by omega) fun k => ?_
    --> k : Fin 3  ⊢ x.ofLp k ∈ Set.Ico (ca (d_ch i 1) k) (cb (d_ch i 1) k)
    obtain ⟨-, e2, -, e⟩ := c k k.2
    --> e2 : d_hi (d_ch i 1) ↑k = d_hi i ↑k;  e : ↑k = d_ax i ∨ d_lo (d_ch i 1) ↑k = d_lo i ↑k
    rw [ca, cb, e2]; refine ⟨?_, (h k).2⟩
    --> ⊢ d_lo (d_ch i 1) ↑k ≤ x.ofLp k
    rcases e with e | e
    --> e : ↑k = d_ax i
    · obtain rfl : k = ⟨_, ax⟩ := Fin.ext e
      --> e2 : d_hi (d_ch i 1) ↑⟨d_ax i, ax⟩ = d_hi i ↑⟨d_ax i, ax⟩;  e : ↑⟨d_ax i, ax⟩ = d_ax i
      --> ⊢ d_lo (d_ch i 1) ↑⟨d_ax i, ax⟩ ≤ x.ofLp ⟨d_ax i, ax⟩
      exact not_lt.1 s
    --> e : d_lo (d_ch i 1) ↑k = d_lo i ↑k
    · rw [e]; /-> ⊢ d_lo i ↑k ≤ x.ofLp k -/ exact (h k).1
lemma coarse (v) (hv : Trial v) : d_dl * ip v v ≤ form₁ VM v v + d_aa * ∑ j ∈ range d_M, ip (PF j) v^2 := by
  have cov := cover F G
  --> cov : ∀ (x : Space), (∀ (a : ℕ), 0 < ‖x - XA a‖) → 0 ≤ VV x + ∑ a ∈ range 11, d_hy a / ‖x - XA a‖ ^ 2 + d_dd + d_aa * ∑ i ∈ range d_nc, d_cw i * ind (ca i) (cb i) x
  obtain ⟨⟨hy, -⟩, -, -, -, g5, g6, ⟨t1, t2, t3, t4, t5, t6⟩, ⟨hη, hΛ, c1, c2⟩, p1, p2, -⟩ := G
  --> hy : ∀ a < 11, 0 < d_hy a
  --> g5 : ∀ i < d_nc, 0 < d_cw i ∧ ∀ k < 3, -16 ≤ d_lo i k ∧ d_lo i k < d_hi i k ∧ d_hi i k ≤ 16 ∧ d_lo i k = d_il (d_iv i k) ∧ d_hi i k = d_ih (d_iv i k) ∧ d_cw i * (d_hi i k - d_lo i k) ^ 2 ≤ d_eta * π ^ 2
  --> g6 : ∀ i < d_nc, ∀ j < i, d_hi i 0 ≤ d_lo j 0 ∨ d_hi i 1 ≤ d_lo j 1 ∨ d_hi i 2 ≤ d_lo j 2 ∨ d_hi j 0 ≤ d_lo i 0 ∨ d_hi j 1 ≤ d_lo i 1 ∨ d_hi j 2 ≤ d_lo i 2
  --> t1 : 0 < d_nh;  t2 : 0 < d_hm 0;  t3 : d_hm 0 ^ 2 ≤ d_kap;  t4 : d_hm d_nh = 0
  --> t5 : ∀ q < d_nt, 0 ≤ d_ht q
  --> t6 : ∀ i < d_nh, -(1 / EE) ≤ hP (d_hm i) (d_hm (i + 1)) 0 + ∑ k ∈ range 6, min 0 (hP (d_hm i) (d_hm (i + 1)) (k + 1))
  --> hη : 0 < d_eta;  hΛ : 0 < d_Lam;  c1 : d_aa * (1 + d_eta) + 4 * ∑ a ∈ range 11, d_hy a ≤ 1 / 2
  --> c2 : d_dl + d_dd + d_aa * d_kap ≤ d_ms
  --> p1 : psd d_M fun i j => (if i = j then d_Lam - 1 else 0) - ∑ k ∈ range d_N, d_Pg j k * GP i 0 k
  --> p2 : psd d_nc fun i j => (if i = j then 1 / (d_cw i / cV i) else 0) + 1 / d_Lam * ∑ k ∈ range d_M, cU i k * cU j k - ((if i = j then cV i / EE else 0) + ∑ q ∈ range d_nt, cW q * ∏ k ∈ range 3, cH (max (d_iv i k) (d_iv j k)) (min (d_iv i k) (d_iv j k)) q)
  obtain ⟨-, hκ, ha, -⟩ := F.2.2.2.1
  --> hκ : 0 < d_kap;  ha : 0 < d_aa
  have sq' (f : Space → ℝ) : ∫ x, f x^2 = ip f f := by simp only [ip, sq]
  suffices H : ∀ v, Test v → d_dl * ip v v ≤ form₁ VM v v + d_aa * ∑ j ∈ range d_M, ip (PF j) v^2 by
    --> H : ∀ (v : Space → ℝ), Test v → d_dl * ip v v ≤ form₁ VM v v + d_aa * ∑ j ∈ range d_M, ip (PF j) v ^ 2
    have := hv.le_form₁ (s := range d_M) (c := fun _ => d_aa) (e := d_dl) (w_VM F) (fun j _ => (t_PF F j).weight) fun g hg => by
      --> g : Space → ℝ;  hg : Test g
      --> ⊢ (d_dl * ∫ (x : Space), g x ^ 2) - ∑ a ∈ range d_M, d_aa * (∫ (x : Space), PF a x * g x) ^ 2 ≤ form₁ VM g g
      rw [sq', ← mul_sum, sub_le_iff_le_add]; /-> ⊢ d_dl * ip g g ≤ form₁ VM g g + d_aa * ∑ i ∈ range d_M, (∫ (x : Space), PF i x * g x) ^ 2 -/ exact H g hg
    --> this : (d_dl * ∫ (x : Space), v x ^ 2) - ∑ a ∈ range d_M, d_aa * (∫ (x : Space), PF a x * v x) ^ 2 ≤ form₁ VM v v
    rwa [sq', ← mul_sum, sub_le_iff_le_add] at this
  clear hv v; intro v hv
  --> hv : Test v
  have lt (i) (hi : i < d_nc) (k : Fin 3) : ca i k < cb i k := ((g5 i hi).2 k k.2).2.1
  have el (i) (hi : i < d_nc) (k : Fin 3) : ca i k = d_il (d_iv i k) := ((g5 i hi).2 k k.2).2.2.2.1
  have eh (i) (hi : i < d_nc) (k : Fin 3) : cb i k = d_ih (d_iv i k) := ((g5 i hi).2 k k.2).2.2.2.2.1
  have dj0 (i) (hi : i < d_nc) (j) (hj : j < i) (x) (a : x ∈ cuboid (ca i) (cb i)) (b : x ∈ cuboid (ca j) (cb j)) : False := by
    have l (k : Fin 3) := not_le.2 ((a k).1.trans_lt (b k).2)
    --> l : ∀ (k : Fin 3), ¬cb j k ≤ ca i k
    have r (k : Fin 3) := not_le.2 ((b k).1.trans_lt (a k).2)
    --> r : ∀ (k : Fin 3), ¬cb i k ≤ ca j k
    rcases g6 i hi j hj with h|h|h|h|h|h
    --> h : d_hi i 0 ≤ d_lo j 0
    exacts [r 0 h, r 1 h, r 2 h, l 0 h, l 1 h, l 2 h]
  have dj (i) (hi : i < d_nc) (j) (hj : j < d_nc) (n : i ≠ j) (x) : ind (ca i) (cb i) x * ind (ca j) (cb j) x = 0 := by
    by_cases a : x ∈ cuboid (ca i) (cb i) <;> by_cases b : x ∈ cuboid (ca j) (cb j) <;> simp [ind, a, b]
    --> a : x ∈ cuboid (ca i) (cb i);  b : x ∈ cuboid (ca j) (cb j)  ⊢ False
    rcases n.lt_or_gt with h | h
    --> h : i < j
    exacts [dj0 j hj i h x b a, dj0 i hi j h x a b]
  have heat (l) (hl : d_kap ≤ l) : 1/l - 1/EE ≤ ∑ q ∈ range d_nt, d_hw q * exp (-d_ht q * l) := by
    have l0 := hκ.trans_le hl
    --> l0 : 0 < l
    have := Minorant.le (g := d_hm) (n := 6) ((minorant_power (-1) 2 t2).add (.sum fun j hj => minorant_gaussian (d_hw j) (t5 j hj))) t6 t1 t2.le (sqrt_pos.2 l0) (le_sqrt_of_sq_le (t3.trans hl)) (.inl t4)
    --> this : -(1 / EE) ≤ -1 / √l ^ 2 + ∑ j ∈ range d_nt, d_hw j * rexp (-d_ht j * √l ^ 2)
    rw [sq_sqrt l0.le, neg_div] at this; /-> this : -(1 / EE) ≤ -(1 / l) + ∑ j ∈ range d_nt, d_hw j * rexp (-d_ht j * l) -/ linarith
  have D := deflate (n := d_nc) (M := d_M) (U := cU) (d := fun i => d_cw i / ∏ k, (cb i k - ca i k)) hΛ (fun i => (slow_ind (a := ca i) (b := cb i)).weight) (fun j _ => trial_lc (c := d_Pg j) (t_bg F)) (fun j _ => t_PF F j)
    (fun j hj g hg => PF_lo F hj hg) (fun i hi j _ => by
      --> i : ℕ;  hi : i < d_nc;  j : ℕ;  x✝ : j < d_M  ⊢ ip (ind (ca i) (cb i)) (lc d_N (d_Pg j) bg) = cU i j
      rw [ip_lc' (t_bg F) slow_ind.weight]; refine sc fun p hp => ?_
      --> p : ℕ;  hp : p < d_N  ⊢ d_Pg j p * ip (ind (ca i) (cb i)) (bg p) = d_Pg j p * cG i p
      rw [ip, ind_int, cG, prod_range]
      --> ⊢ d_Pg j p * ∫ (x : Space) in cuboid (ca i) (cb i), bg p x = d_Pg j p * ∏ i_1, cE (↑i_1) (d_iv i ↑i_1) p
      simp only [bg, gs, EuclideanSpace.real_norm_sq_eq, mul_sum, exp_sum, PiLp.sub_apply, pt_apply]
      --> ⊢ d_Pg j p * ∫ (x : Space) in cuboid (ca i) (cb i), ∏ x_1, rexp (-bE p * (x.ofLp x_1 - d_bR p ↑x_1) ^ 2) = …
      rw [integral_cuboid_prod fun k y => exp (-bE p*(y - d_bR p k)^2)]
      --> ⊢ d_Pg j p * ∏ k, ∫ (t : ℝ) in Set.Ico (ca i k) (cb i k), rexp (-bE p * (t - d_bR p ↑k) ^ 2) = …
      simp only [erf_int (lt i hi _) (F.1 p hp)]; /-> ⊢ d_Pg j p * ∏ x, √π / (2 * √(bE p)) * (erf (√(bE p) * (cb i x - d_bR p ↑x)) - erf (√(bE p) * (ca i x - d_bR p ↑x))) = … -/ simp only [cE, el i hi, eh i hi])
    (fun v hv => dual1 d_nc ca cb (fun i hi k => ⟨((g5 i hi).2 k k.2).1, lt i hi k, ((g5 i hi).2 k k.2).2.2.1⟩) dj hv d_KK hκ (E := EE) rfl _ _ _ heat)
    (by simpa only [P_lc F] using p1) (psd_congr p2 fun i hi j hj => by
      --> i : ℕ;  hi : i < d_nc;  j : ℕ;  hj : j < d_nc  ⊢ (long)
      simp only [cosI_eq (lt i hi _), cosI_eq (lt j hj _), cH_eq, cV, cW, prod_range, cI, ← el i hi, ← eh i hi, ← el j hj, ← eh j hj]; rfl) hv.trial
  --> D : ∑ i ∈ range d_nc, (d_cw i / ∏ k, (cb i k - ca i k)) * ip (ind (ca i) (cb i)) v ^ 2 ≤ KE v + d_kap * ip v v + ∑ j ∈ range d_M, ip (PF j) v ^ 2
  have P := sle fun i hi => poinc (lt i hi) hv hη fun k => ((g5 i hi).2 k k.2).2.2.2.2.2
  --> P : ∑ i ∈ range d_nc, d_cw i * ∫ (x : Space), ind (ca i) (cb i) x * v x ^ 2 ≤ ∑ i ∈ range d_nc, ((d_cw i / ∏ k, (cb i k - ca i k)) * ip (ind (ca i) (cb i)) v ^ 2 + d_eta * ∫ (x : Space), ind (ca i) (cb i) x * gradSq v x)
  rw [sum_add_distrib, ← mul_sum] at P
  --> P : … ≤ ∑ x ∈ range d_nc, (d_cw x / ∏ k, (cb x k - ca x k)) * ip (ind (ca x) (cb x)) v ^ 2 + d_eta * ∑ i ∈ range d_nc, …
  have S : ∑ i ∈ range d_nc, ∫ x, ind (ca i) (cb i) x * gradSq v x ≤ KE v := by
    rw [← integral_finsetSum _ fun _ _ => by fun_prop]
    --> ⊢ ∫ (a : Space), ∑ i ∈ range d_nc, ind (ca i) (cb i) a * gradSq v a ≤ KE v
    refine integral_mono (by fun_prop) (by fun_prop) fun x => ?_
    --> x : Space  ⊢ ∑ i ∈ range d_nc, ind (ca i) (cb i) x * gradSq v x ≤ gradSq v x
    simp only [← sum_mul]; refine mul_le_of_le_one_left (gradSq_nn _ _) ?_
    --> ⊢ ∑ i ∈ range d_nc, ind (ca i) (cb i) x ≤ 1
    by_cases h : ∃ i < d_nc, x ∈ cuboid (ca i) (cb i)
    --> h : ∃ i < d_nc, x ∈ cuboid (ca i) (cb i)
    · obtain ⟨i, hi, h⟩ := h
      --> i : ℕ;  hi : i < d_nc;  h : x ∈ cuboid (ca i) (cb i)
      have o : ind (ca i) (cb i) x = 1 := by simp [ind, h]
      rw [sum_eq_single_of_mem i (mem_range.2 hi) fun j hj n => by simpa [o] using dj j (mem_range.1 hj) i hi n x, o]
    --> h : ¬∃ i < d_nc, x ∈ cuboid (ca i) (cb i)
    · rw [sum_eq_zero fun i hi => by exact Set.indicator_of_notMem (fun H => h ⟨i, mem_range.1 hi, H⟩) _]; /-> ⊢ 0 ≤ 1 -/ simp
  have H := hardy_sum hy (V := fun x => (d_ms - d_dd) - d_aa * ∑ i ∈ range d_nc, d_cw i * ind (ca i) (cb i) x) (by fun_prop) (w_VM F) hv (ae_off.mono fun x hx => by
    --> x : Space;  hx : ∀ (a : ℕ), 0 < ‖x - XA a‖
    --> ⊢ d_ms - d_dd - d_aa * ∑ i ∈ range d_nc, d_cw i * ind (ca i) (cb i) x ≤ VM x + ∑ a ∈ range 11, d_hy a / ‖x - XA a‖ ^ 2
    have := cov x hx; simp only [VM]; /-> this : 0 ≤ VV x + ∑ a ∈ range 11, d_hy a / ‖x - XA a‖ ^ 2 + d_dd + d_aa * ∑ i ∈ range d_nc, d_cw i * ind (ca i) (cb i) x  ⊢ … ≤ VV x + d_ms + … -/ linarith)
  --> H : ∫ (x : Space), (d_ms - d_dd - d_aa * ∑ i ∈ range d_nc, d_cw i * ind (ca i) (cb i) x) * v x ^ 2 ≤ (∫ (x : Space), VM x * v x ^ 2) + (4 * ∑ a ∈ range 11, d_hy a) * KE v
  simp only [sub_mul (d_ms - d_dd), sum_mul, mul_assoc] at H
  --> H : ∫ (x : Space), (d_ms - d_dd) * v x ^ 2 - d_aa * ∑ x_1 ∈ range d_nc, d_cw x_1 * (ind (ca x_1) (cb x_1) x * v x ^ 2) ≤ (∫ (x : Space), VM x * v x ^ 2) + 4 * ∑ i ∈ range 11, d_hy i * KE v
  rw [integral_sub (by fun_prop) (by fun_prop), integral_const_mul, integral_const_mul, integral_finsetSum _ fun _ _ => by fun_prop, sq'] at H
  --> H : (d_ms - d_dd) * ip v v - d_aa * ∑ i ∈ range d_nc, ∫ (a : Space), d_cw i * (ind (ca i) (cb i) a * v a ^ 2) ≤ …
  simp only [integral_const_mul, ← sum_mul] at H
  --> H : (d_ms - d_dd) * ip v v - d_aa * ∑ x ∈ range d_nc, d_cw x * ∫ (a : Space), ind (ca x) (cb x) a * v a ^ 2 ≤ (∫ (x : Space), VM x * v x ^ 2) + 4 * ((∑ i ∈ range 11, d_hy i) * KE v)
  rw [form₁_self (w_VM F) hv.trial, ← KE]
  --> ⊢ d_dl * ip v v ≤ (KE v / 2 + ∫ (x : Space), VM x * v x ^ 2) + d_aa * ∑ j ∈ range d_M, ip (PF j) v ^ 2
  have K : 0 ≤ KE v := integral_nonneg (gradSq_nn v)
  linarith [mul_le_mul_of_nonneg_left (P.trans (add_le_add D (mul_le_mul_of_nonneg_left S hη.le))) ha.le, mul_le_mul_of_nonneg_right c1 K, mul_le_mul_of_nonneg_right c2 (ip_nn v)]
end QM
end
end

-- Module Qu
section
noncomputable section
namespace QM
open Finset Numerics Real Fock
local notation "⟪" a ", " b "⟫" => inner ℝ a b
variable {ψ : Config 40 → ℝ} {f g p q u y v : Space → ℝ} {Φ : Fock}
def rd (Φ : Fock) (s : ℕ) (f g : Space → ℝ) : ℝ := ⟪destroy s f Φ, destroy s g Φ⟫
lemma icm (a b : Fock) : ⟪a, b⟫ = ⟪b, a⟫ := real_inner_comm _ _
lemma inn (a : Fock) : 0 ≤ ⟪a, a⟫ := real_inner_self_nonneg
lemma ide (s f) (a b : Fock) : ⟪destroy s f a, b⟫ = ⟪a, create s f b⟫ := by rw [icm, ← inner_create, icm]
lemma cre_sq (s) (hf : Trial f) (a : Fock) : ⟪create s f a, create s f a⟫ = ip f f * ⟪a, a⟫ - rd a s f f := by
  rw [inner_create, destroy_create _ _ _ hf.rapid hf.rapid, if_pos rfl, inner_sub_right, real_inner_smul_right, ← ide]; rfl
lemma rd_le (s) (hf : Trial f) (a : Fock) : rd a s f f ≤ ip f f * ⟪a, a⟫ := by linarith [cre_sq s hf a, inn (create s f a)]
lemma rd_abs (n : ⟪Φ, Φ⟫ = 1) (s) (hf : Trial f) (hg : Trial g) : |rd Φ s f g| ≤ √(ip f f) * √(ip g g) := by
  have h {f} (hf : Trial f) : ‖destroy s f Φ‖ ≤ √(ip f f) := le_sqrt_of_sq_le (by rw [← real_inner_self_eq_norm_sq]; /-> hf✝ : Trial f✝  ⊢ ⟪(destroy s f) Φ, (destroy s f) Φ⟫ ≤ ip f f -/ simpa only [n, mul_one, rd] using rd_le s hf Φ)
  exact (abs_real_inner_le_norm _ _).trans (mul_le_mul (h hf) (h hg) (norm_nonneg _) (sqrt_nonneg _))
lemma des_sub (s) (hf : Trial f) (hg : Trial g) : destroy s (fun x => f x - 1 * g x) Φ = destroy s f Φ - destroy s g Φ := by
  have := destroy_sum s Φ (I := univ) (F := ![f, g]) (fun a _ => by fin_cases a; exacts [hf.rapid, hg.rapid]) ![1, -1]
  --> this : (destroy s fun y => ∑ a, ![1, -1] a * ![f, g] a y) Φ = ∑ a, ![1, -1] a • (destroy s (![f, g] a)) Φ
  simpa [sub_eq_add_neg] using this
def er (f p : Space → ℝ) := √(ip (fun x => f x - 1 * p x) (fun x => f x - 1 * p x))
lemma rd_err (n : ⟪Φ, Φ⟫ = 1) (s) (hf : Trial f) (hg : Trial g) (hp : Trial p) (hq : Trial q) (c : ℝ) :
    c * rd Φ s p q - |c| * (er f p * √(ip g g) + √(ip p p) * er g q) ≤ c * rd Φ s f g := by
  have h := (abs_add_le _ _).trans (add_le_add (rd_abs n s (hf.sub (hp.const_mul 1)) hg) (rd_abs n s hp (hg.sub (hq.const_mul 1))))
  --> h : |rd Φ s (fun x => f x - 1 * p x) g + rd Φ s p fun x => g x - 1 * q x| ≤ √(ip (fun x => f x - 1 * p x) fun x => f x - 1 * p x) * √(ip g g) + √(ip p p) * √(ip (fun x => g x - 1 * q x) fun x => g x - 1 * q x)
  have := mul_le_mul_of_nonneg_left h (abs_nonneg c)
  --> this : |c| * |rd Φ s (fun x => f x - 1 * p x) g + rd Φ s p fun x => g x - 1 * q x| ≤ |c| * (√(ip (fun x => f x - 1 * p x) fun x => f x - 1 * p x) * √(ip g g) + √(ip p p) * √(ip (fun x => g x - 1 * q x) fun x => g x - 1 * q x))
  rw [← abs_mul] at this
  --> this : |c * (rd Φ s (fun x => f x - 1 * p x) g + rd Φ s p fun x => g x - 1 * q x)| ≤ …
  have := (abs_le.1 this).1
  --> this : -(|c| * …) ≤ c * (rd Φ s (fun x => f x - 1 * p x) g + rd Φ s p fun x => g x - 1 * q x)
  simp only [rd, des_sub s hf hp, des_sub s hg hq, inner_sub_left, inner_sub_right, er] at this ⊢
  --> this : … ≤ c * (⟪(destroy s f) Φ, (destroy s g) Φ⟫ - ⟪(destroy s p) Φ, (destroy s g) Φ⟫ + (⟪(destroy s p) Φ, (destroy s g) Φ⟫ - ⟪(destroy s p) Φ, (destroy s q) Φ⟫))
  --> ⊢ c * ⟪(destroy s p) Φ, (destroy s q) Φ⟫ - |c| * (√(ip (fun x => f x - 1 * p x) fun x => f x - 1 * p x) * √(ip g g) + √(ip p p) * √(ip (fun x => g x - 1 * q x) fun x => g x - 1 * q x)) ≤ c * ⟪(destroy s f) Φ, (destroy s g) Φ⟫
  linarith
lemma rd_sum {n} {f : ℕ → Space → ℝ} (s) (h : ∀ i, Trial (f i)) : rd Φ s (fun x => ∑ i ∈ range n, f i x) g = ∑ i ∈ range n, rd Φ s (f i) g := by
  have := destroy_sum s Φ (I := range n) (fun a _ => (h a).rapid) fun _ => 1
  --> this : (destroy s fun y => ∑ a ∈ range n, 1 * f a y) Φ = ∑ a ∈ range n, 1 • (destroy s (f a)) Φ
  simp only [one_mul, one_smul] at this
  --> this : (destroy s fun y => ∑ x ∈ range n, f x y) Φ = ∑ x ∈ range n, (destroy s (f x)) Φ
  simp only [rd, this, sum_inner]
lemma amgm (a b : Fock) {e : ℝ} (he : 0 < e) : 2 * ⟪a, b⟫ ≤ e * ⟪a, a⟫ + 1/e * ⟪b, b⟫ := by
  have := div_nonneg (inn (e • a - b)) he.le
  simp only [inner_sub_left, inner_sub_right, real_inner_smul_left, real_inner_smul_right, icm b a] at this
  rw [← sub_nonneg]; refine this.trans_eq ?_; field_simp; ring
def YO (s : ℕ) (y u : Space → ℝ) (Φ : Fock) := create s y (destroy s u Φ) - create s u (destroy s y Φ)
lemma Y_le (n : ⟪Φ, Φ⟫ = 1) (hu : Trial u) (hy : Trial y) {e : ℝ} (he : 0 < e) :
    ⟪YO 0 y u Φ + YO 1 y u Φ, YO 0 y u Φ + YO 1 y u Φ⟫ ≤ 200 * ip y u^2 + ∑ s ∈ range 2, ip y y * ((3.01+1/e) * ip u u - (2.01+1/e-e) * rd Φ s u u) := by
  let P (s) := create s y (destroy s u Φ)
  let Q (s) := destroy s y (create s u Φ)
  have hB (s) : create s u (destroy s y Φ) = ip y u • Φ - Q s := by simp [Q, destroy_create _ _ _ hy.rapid hu.rapid, ip]
  have pq (s) : ⟪P s, Q s⟫ = 0 := by
    have := congrArg (fun z => ⟪destroy s u Φ, z⟫) (destroy_destroy (f := y) (g := y) s s (create s u Φ))
    --> this : ⟪(destroy s u) Φ, (destroy s y) ((destroy s y) ((create s u) Φ))⟫ = ⟪(destroy s u) Φ, -(destroy s y) ((destroy s y) ((create s u) Φ))⟫
    simp only [inner_neg_right] at this; simp only [P, Q, inner_create]; /-> this : … = -⟪(destroy s u) Φ, …⟫  ⊢ ⟪(destroy s u) Φ, (destroy s y) ((destroy s y) ((create s u) Φ))⟫ = 0 -/ linarith
  have pf (s) : ⟪P s, Φ⟫ = ip y u - ⟪Q s, Φ⟫ := by
    simp only [P]; /-> ⊢ ⟪(create s y) ((destroy s u) Φ), Φ⟫ = ip y u - ⟪Q s, Φ⟫ -/ rw [inner_create, ide, hB, inner_sub_right, real_inner_smul_right, n, icm, mul_one]
  have pp : ⟪P 0, P 1⟫ = ⟪ip y u • Φ - Q 1, ip y u • Φ - Q 0⟫ := by
    rw [← hB, ← hB]; simp only [P, inner_create, destroy_create _ _ _ hy.rapid hy.rapid, destroy_create _ _ _ hu.rapid hu.rapid]
    --> ⊢ ⟪(destroy 0 u) Φ, (if 0 = 1 then ∫ (y_1 : Space), y y_1 * y y_1 else 0) • (destroy 1 u) Φ - (create 1 y) ((destroy 0 y) ((destroy 1 u) Φ))⟫ = ⟪(destroy 1 y) Φ, (if 1 = 0 then ∫ (y : Space), u y * u y else 0) • (destroy 0 y) Φ - (create 0 u) ((destroy 1 u) ((destroy 0 y) Φ))⟫
    simp only [zero_ne_one, one_ne_zero, if_false, zero_smul, zero_sub, inner_neg_right, ← ide]
    --> ⊢ -⟪(destroy 1 y) ((destroy 0 u) Φ), (destroy 0 y) ((destroy 1 u) Φ)⟫ = -⟪(destroy 0 u) ((destroy 1 y) Φ), (destroy 1 u) ((destroy 0 y) Φ)⟫
    rw [destroy_destroy 1 0, destroy_destroy (f := y) 0 1, inner_neg_neg]
  have bp (s) : ⟪P s, P s⟫ ≤ ip y y * rd Φ s u u := by
    simp only [P]; rw [cre_sq s hy]; /-> ⊢ ip y y * ⟪(destroy s u) Φ, (destroy s u) Φ⟫ - rd ((destroy s u) Φ) s y y ≤ ip y y * rd Φ s u u -/ exact sub_le_self _ (inn _)
  have bq (s) : ⟪Q s, Q s⟫ ≤ ip y y * (ip u u - rd Φ s u u) := by
    have := rd_le s hy (create s u Φ); /-> this : rd ((create s u) Φ) s y y ≤ ip y y * ⟪(create s u) Φ, (create s u) Φ⟫ -/ rwa [cre_sq s hu, n, mul_one] at this
  have eY (s) : YO s y u Φ = P s - (ip y u • Φ - Q s) := by rw [YO, hB]
  clear_value P Q
  have a1 := amgm (P 0) (Q 1) he; have a2 := amgm (P 1) (Q 0) he; have a3 := amgm (Q 0) (Q 1) one_pos
  --> a1 : 2 * ⟪P 0, Q 1⟫ ≤ e * ⟪P 0, P 0⟫ + 1 / e * ⟪Q 1, Q 1⟫
  --> a2 : 2 * ⟪P 1, Q 0⟫ ≤ e * ⟪P 1, P 1⟫ + 1 / e * ⟪Q 0, Q 0⟫
  --> a3 : 2 * ⟪Q 0, Q 1⟫ ≤ 1 * ⟪Q 0, Q 0⟫ + 1 / 1 * ⟪Q 1, Q 1⟫
  have a4 (s) := amgm (Q s) (-ip y u • Φ) (e := 0.01) (by norm_num)
  --> a4 : ∀ (s : ℕ), 2 * ⟪Q s, -ip y u • Φ⟫ ≤ 1e-2 * ⟪Q s, Q s⟫ + 1 / 1e-2 * ⟪-ip y u • Φ, -ip y u • Φ⟫
  have b1 (s) := mul_le_mul_of_nonneg_left (bp s) (show 0 ≤ 1+e by positivity)
  --> b1 : ∀ (s : ℕ), (1 + e) * ⟪P s, P s⟫ ≤ (1 + e) * (ip y y * rd Φ s u u)
  have b2 (s) := mul_le_mul_of_nonneg_left (bq s) (show 0 ≤ 3.01+1/e by positivity)
  --> b2 : ∀ (s : ℕ), (3.01 + 1 / e) * ⟪Q s, Q s⟫ ≤ (3.01 + 1 / e) * (ip y y * (ip u u - rd Φ s u u))
  simp only [eY, inner_sub_left, inner_sub_right, inner_add_left, inner_add_right, real_inner_smul_left, real_inner_smul_right, n, icm Φ (P _), icm Φ (Q _), icm (Q _) (P _), icm (P 1) (P 0), icm (Q 1) (Q 0), pq, pf, sum_range_succ, sum_range_zero] at pp a4 ⊢
  --> pp : ⟪P 0, P 1⟫ = ip y u * (ip y u * 1) - ip y u * ⟪Q 1, Φ⟫ - (ip y u * ⟪Q 0, Φ⟫ - ⟪Q 0, Q 1⟫)
  --> a4 : ∀ (s : ℕ), 2 * (-ip y u * ⟪Q s, Φ⟫) ≤ 1e-2 * ⟪Q s, Q s⟫ + 1 / 1e-2 * (-ip y u * (-ip y u * 1))
  --> ⊢ (long)
  linarith [a4 0, a4 1, b1 0, b1 1, b2 0, b2 1, sq_nonneg (ip y u)]
lemma XY (hu : Trial u) (hy : Trial y) (hv : Trial v) (t s) : ⟪number t v Φ, YO s y u Φ⟫ =
    if s = t then rd Φ s (fun x => v x * y x) u - rd Φ s (fun x => v x * u x) y else 0 := by
  obtain ⟨C, hC⟩ := hv.rapid.decay 0
  --> C : ℝ;  hC : ∀ (x : Space), (1 + ‖x‖) ^ 0 * |v x| ≤ C
  simp only [pow_zero, one_mul] at hC
  --> hC : ∀ (x : Space), |v x| ≤ C
  have e {f} (hf : Trial f) := eq_add_of_sub_eq (number_destroy t s Φ hf.rapid hv.measurable hC).symm
  --> e : ∀ {f : Space → ℝ}, Trial f → (destroy s f) ((number t v) Φ) = (number t v) ((destroy s f) Φ) + if s = t then (destroy s fun y => v y * f y) Φ else 0
  rw [YO, inner_sub_right, ← ide, ← ide, e hu, e hy, inner_add_left, inner_add_left, inner_number _ _ _ hv.measurable hC, icm (destroy s y Φ)]
  --> ⊢ ⟪(number t v) ((destroy s u) Φ), (destroy s y) Φ⟫ + ⟪if s = t then (destroy s fun y_1 => v y_1 * y y_1) Φ else 0, (destroy s u) Φ⟫ - (⟪(number t v) ((destroy s u) Φ), (destroy s y) Φ⟫ + ⟪if s = t then (destroy s fun y => v y * u y) Φ else 0, (destroy s y) Φ⟫) = …
  split_ifs <;> simp [rd]
lemma mode (hψ : Test ψ) (hP : Pauli 20 ψ) (n : ⟪embed 20 ψ, embed 20 ψ⟫ = 1) (hu : Trial u) (hy : Trial y) (hv : Trial v) {e : ℝ} (he : 0 < e) (c : ℝ) :
    ∑ s ∈ range 2, (rd (embed 20 ψ) s (fun x => v x * y x) u - rd (embed 20 ψ) s (fun x => v x * u x) y + ip y y * (2.01+1/e-e)/2 * rd (embed 20 ψ) s u u
      - (50 * ip y u^2 + ip y y * (3.01+1/e) * ip u u/2)) ≤ (∫ x, (∑ i, v (x i) - c)^2 * ψ x^2)/2 := by
  obtain ⟨C, hC⟩ := hv.rapid.decay 0
  --> C : ℝ;  hC : ∀ (x : Space), (1 + ‖x‖) ^ 0 * |v x| ≤ C
  simp only [pow_zero, one_mul] at hC
  --> hC : ∀ (x : Space), |v x| ≤ C
  have sv := hv.slow
  --> sv : Slow v
  let W (s) (x : Config 40) := ∑ i with spin 20 i = s, v (x i)
  have sW (s) : Slow (W s) := by simp only [W]; /-> ⊢ Slow fun x => ∑ i with spin 20 i = s, v (x i) -/ fun_prop
  have rW (s) : Rapid fun x => W s x * ψ x := by have := sW s; /-> this : Slow (W s) -/ fun_prop
  have N (s) : number s v (embed 20 ψ) = embed 20 fun x => W s x * ψ x := number_embed s hψ.rapid hv.measurable hC
  have NN (s t) : ⟪number s v (embed 20 ψ), number t v (embed 20 ψ)⟫ = ∫ x, ψ x * (W s x * (W t x * ψ x)) := by
    have := sW s; have := sW t
    --> this✝ : Slow (W s);  this : Slow (W t)
    rw [inner_number _ _ _ hv.measurable hC, N, number_embed s (rW t) hv.measurable hC]; /-> ⊢ ⟪embed 20 ψ, embed 20 fun x => (∑ i with spin 20 i = s, v (x i)) * (W t x * ψ x)⟫ = … -/ exact inner_embed hP hψ.rapid (φ := fun x => W s x * (W t x * ψ x)) (by fun_prop)
  have N1 (s) : ⟪embed 20 ψ, number s v (embed 20 ψ)⟫ = ∫ x, ψ x * (W s x * ψ x) := by rw [N, inner_embed hP hψ.rapid (rW s)]
  have N0 := inner_embed hP hψ.rapid hψ.rapid
  --> N0 : ⟪embed 20 ψ, embed 20 ψ⟫ = ∫ (x : Config 40), ψ x * ψ x
  have eW (x : Config 40) : ∑ i, v (x i) = W 0 x + W 1 x := by rw [sum_by_spin 20, sum_range_succ, sum_range_one]
  simp only [eW]; clear_value W; clear N
  --> ⊢ … ≤ (∫ (x : Config 40), (W 0 x + W 1 x - c) ^ 2 * ψ x ^ 2) / 2
  generalize embed 20 ψ = Φ at *
  --> Φ : Fock;  n : ⟪Φ, Φ⟫ = 1
  --> NN : ∀ (s t : ℕ), ⟪(number s v) Φ, (number t v) Φ⟫ = ∫ (x : Config 40), ψ x * (W s x * (W t x * ψ x))
  --> N1 : ∀ (s : ℕ), ⟪Φ, (number s v) Φ⟫ = ∫ (x : Config 40), ψ x * (W s x * ψ x)
  --> N0 : ⟪Φ, Φ⟫ = ∫ (x : Config 40), ψ x * ψ x
  --> ⊢ ∑ s ∈ range 2, (rd Φ s (fun x => v x * y x) u - rd Φ s (fun x => v x * u x) y + ip y y * (2.01 + 1 / e - e) / 2 * rd Φ s u u - …) ≤ …
  have XX : ⟪number 0 v Φ + number 1 v Φ - c • Φ, number 0 v Φ + number 1 v Φ - c • Φ⟫ = ∫ x, (W 0 x + W 1 x - c)^2 * ψ x^2 := by
    have := sW 0; have := sW 1
    --> this✝ : Slow (W 0);  this : Slow (W 1)
    simp only [inner_sub_left, inner_sub_right, inner_add_left, inner_add_right, real_inner_smul_left, real_inner_smul_right, NN, icm (number _ _ _) Φ, N1, N0]
    simp (disch := fun_prop) only [← integral_const_mul, ← integral_add, ← integral_sub]; congr 1; ext x; /-> x : Config 40  ⊢ ψ x * (W 0 x * (W 0 x * ψ x)) + ψ x * (W 1 x * (W 0 x * ψ x)) - c * (ψ x * (W 0 x * ψ x)) + (ψ x * (W 0 x * (W 1 x * ψ x)) + ψ x * (W 1 x * (W 1 x * ψ x)) - c * (ψ x * (W 1 x * ψ x))) - (c * (ψ x * (W 0 x * ψ x)) + c * (ψ x * (W 1 x * ψ x)) - c * (c * (ψ x * ψ x))) = (W 0 x + W 1 x - c) ^ 2 * ψ x ^ 2 -/ ring
  have Z (s) : ⟪Φ, YO s y u Φ⟫ = 0 := by rw [YO, inner_sub_right, ← ide, ← ide, icm, sub_self]
  have A := amgm (number 0 v Φ + number 1 v Φ - c • Φ) (YO 0 y u Φ + YO 1 y u Φ) one_pos
  --> A : 2 * ⟪(number 0 v) Φ + (number 1 v) Φ - c • Φ, YO 0 y u Φ + YO 1 y u Φ⟫ ≤ 1 * ⟪(number 0 v) Φ + (number 1 v) Φ - c • Φ, (number 0 v) Φ + (number 1 v) Φ - c • Φ⟫ + 1 / 1 * ⟪YO 0 y u Φ + YO 1 y u Φ, YO 0 y u Φ + YO 1 y u Φ⟫
  have B := Y_le n hu hy he
  --> B : ⟪YO 0 y u Φ + YO 1 y u Φ, YO 0 y u Φ + YO 1 y u Φ⟫ ≤ 200 * ip y u ^ 2 + ∑ s ∈ range 2, ip y y * ((3.01 + 1 / e) * ip u u - (2.01 + 1 / e - e) * rd Φ s u u)
  rw [XX] at A
  --> A : … ≤ (1 * ∫ (x : Config 40), (W 0 x + W 1 x - c) ^ 2 * ψ x ^ 2) + …
  generalize ⟪YO 0 y u Φ + YO 1 y u Φ, YO 0 y u Φ + YO 1 y u Φ⟫ = w at A B
  --> w : ℝ;  A : … ≤ … + 1 / 1 * w
  --> B : w ≤ 200 * ip y u ^ 2 + ∑ s ∈ range 2, ip y y * ((3.01 + 1 / e) * ip u u - (2.01 + 1 / e - e) * rd Φ s u u)
  simp only [inner_sub_left, inner_add_left, inner_add_right, real_inner_smul_left, Z, XY hu hy hv, if_true, zero_ne_one, one_ne_zero, if_false, sum_range_succ, sum_range_zero] at A B ⊢
  --> A : 2 * (rd Φ 0 (fun x => v x * y x) u - rd Φ 0 (fun x => v x * u x) y + 0 - c * 0 + (0 + (rd Φ 1 (fun x => v x * y x) u - rd Φ 1 (fun x => v x * u x) y) - c * 0)) ≤ …
  --> B : w ≤ 200 * ip y u ^ 2 + (0 + ip y y * ((3.01 + 1 / e) * ip u u - (2.01 + 1 / e - e) * rd Φ 0 u u) + ip y y * ((3.01 + 1 / e) * ip u u - (2.01 + 1 / e - e) * rd Φ 1 u u))
  --> ⊢ 0 + (rd Φ 0 (fun x => v x * y x) u - rd Φ 0 (fun x => v x * u x) y + ip y y * (2.01 + 1 / e - e) / 2 * rd Φ 0 u u - …) + (rd Φ 1 (fun x => v x * y x) u - rd Φ 1 (fun x => v x * u x) y + ip y y * (2.01 + 1 / e - e) / 2 * rd Φ 1 u u - (50 * ip y u ^ 2 + ip y y * (3.01 + 1 / e) * ip u u / 2)) ≤ …
  linarith
end QM
end
end

-- Module Ons
def Ons.Facts : Prop :=
  ((0 : ℝ) < (Numerics.«cve» (1 : ℝ) (1 : ℝ))) ∧
  True
section
noncomputable section
namespace QM
open Finset Numerics Real
lemma pairs {n} (K : Fin n → Fin n → ℝ) (h : ∀ i j, K i j = K j i) : ∑ i, ∑ j, K i j = ∑ i, K i i + 2 * ∑ i, ∑ j ∈ Iio i, K i j := by
  have e (i j) : K i j = (if j = i then K i j else 0) + ((if j < i then K i j else 0) + (if i < j then K j i else 0)) := by
    have := h i j; split_ifs <;> first | omega | linarith
  rw [sum_congr rfl fun i _ => sum_congr rfl fun j _ => e i j]
  simp only [sum_add_distrib]; rw [sum_comm (f := fun i j => if i < j then K j i else 0)]
  simp [← sum_filter, filter_gt_eq_Iio, two_mul]
def cvl (τ : ℝ) (s : Space → ℝ) (x : Space) := ip s (gs (2*τ) x)
lemma band {τ : ℝ} (hτ : 0 < τ) {s} (hs : Trial s) (f : Space → ℝ) (x : Config 40) :
    ∑ i, (f (x i) * cvl τ s (x i) - vol (4*τ)/2 * f (x i)^2) - ip s s/2 ≤ ∑ i, ∑ j ∈ Iio i, vol (4*τ) * exp (-τ*‖x i - x j‖^2) * (f (x i) * f (x j)) := by
  have t (A) : Trial (gs (2*τ) A) := trial_gs (by positivity)
  have := (ip_nn _).trans_eq (ip_sq hs (g := fun z => ∑ i, f (x i) * gs (2*τ) (x i) z) (by fun_prop) 1)
  --> this : 0 ≤ (ip s s - 2 * 1 * ip s fun z => ∑ i, f (x i) * gs (2 * τ) (x i) z) + 1 ^ 2 * ip (fun z => ∑ i, f (x i) * gs (2 * τ) (x i) z) fun z => ∑ i, f (x i) * gs (2 * τ) (x i) z
  have e1 : ip s (fun z => ∑ i, f (x i) * gs (2*τ) (x i) z) = ∑ i, f (x i) * cvl τ s (x i) := by
    simp only [cvl, ip, mul_sum, ← integral_const_mul, mul_left_comm]; /-> ⊢ ∫ (x_1 : Space), ∑ i, s x_1 * (f (x i) * gs (2 * τ) (x i) x_1) = ∑ i, ∫ (a : Space), s a * (f (x i) * gs (2 * τ) (x i) a) -/ exact integral_finsetSum _ fun _ _ => by fun_prop
  have e2 : ip (fun z => ∑ i, f (x i) * gs (2*τ) (x i) z) (fun z => ∑ i, f (x i) * gs (2*τ) (x i) z) = ∑ i, ∑ j, vol (4*τ) * exp (-τ*‖x i - x j‖^2) * (f (x i) * f (x j)) := by
    rw [ip, integral_sum_mul_sum _ _ _ _ fun _ _ _ _ => by fun_prop]
    --> ⊢ ∑ i, ∑ j, (f (x i) * ∫ (x_1 : Space), gs (2 * τ) (x i) x_1 * gs (2 * τ) (x j) x_1) * f (x j) = …
    refine sum_congr rfl fun i _ => sum_congr rfl fun j _ => ?_
    --> i : Fin 40;  x✝¹ : i ∈ univ;  j : Fin 40;  x✝ : j ∈ univ
    --> ⊢ (f (x i) * ∫ (x_1 : Space), gs (2 * τ) (x i) x_1 * gs (2 * τ) (x j) x_1) * f (x j) = vol (4 * τ) * rexp (-τ * ‖x i - x j‖ ^ 2) * (f (x i) * f (x j))
    rw [int_gs2 (by positivity), ovl, show 2*τ*(2*τ)/(2*τ+2*τ) = τ by field_simp; ring, show 2*τ+2*τ = 4*τ by ring]; /-> ⊢ f (x i) * (rexp (-τ * ‖x i - x j‖ ^ 2) * vol (4 * τ)) * f (x j) = … -/ ring
  rw [e1, e2, pairs _ fun i j => by rw [norm_sub_rev]; ring] at this
  --> this : 0 ≤ ip s s - 2 * 1 * ∑ i, f (x i) * cvl τ s (x i) + 1 ^ 2 * (∑ i, vol (4 * τ) * rexp (-τ * ‖x i - x i‖ ^ 2) * (f (x i) * f (x i)) + 2 * ∑ i, ∑ j < i, vol (4 * τ) * rexp (-τ * ‖x i - x j‖ ^ 2) * (f (x i) * f (x j)))
  simp only [sub_self, norm_zero, sq, mul_zero, exp_zero, mul_one, sum_sub_distrib, ← mul_sum] at this ⊢
  --> this : 0 ≤ ip s s - 2 * ∑ i, f (x i) * cvl τ s (x i) + 1 * (vol (4 * τ) * ∑ i, f (x i) * f (x i) + 2 * ∑ x_1, ∑ x_2 < x_1, vol (4 * τ) * rexp (-τ * (‖x x_1 - x x_2‖ * ‖x x_1 - x x_2‖)) * (f (x x_1) * f (x x_2)))
  --> ⊢ ∑ x_1, f (x x_1) * cvl τ s (x x_1) - vol (4 * τ) / 2 * ∑ i, f (x i) * f (x i) - ip s s / 2 ≤ ∑ x_1, ∑ x_2 < x_1, vol (4 * τ) * rexp (-τ * (‖x x_1 - x x_2‖ * ‖x x_1 - x x_2‖)) * (f (x x_1) * f (x x_2))
  linarith
lemma group (nb nm : ℕ) {τ D : ℕ → ℝ} (hτ : ∀ b, 0 < τ b) (hD : ∀ b, 0 < D b) (f s : ℕ → Space → ℝ) (σ : ℕ → ℕ → Space → ℝ) (hs : ∀ b, Trial (s b)) (hσ : ∀ b m, Trial (σ b m))
    (G : psd nm fun m n => (if m = n then 1 else 0) - ∑ b ∈ range nb, D b * ip (σ b m) (σ b n)) (x : Config 40) :
    ∑ i, ∑ b ∈ range nb, D b * (f b (x i) * cvl (τ b) (s b) (x i) - vol (4*τ b)/2 * f b (x i)^2) - (∑ b ∈ range nb, D b * ip (s b) (s b))/2
    + (∑ m ∈ range nm, (∑ i, ∑ b ∈ range nb, D b * (f b (x i) * cvl (τ b) (σ b m) (x i)) - ∑ b ∈ range nb, D b * ip (s b) (σ b m))^2)/2
    ≤ ∑ i, ∑ j ∈ Iio i, ∑ b ∈ range nb, D b * (vol (4*τ b) * exp (-τ b*‖x i - x j‖^2) * (f b (x i) * f b (x j))) := by
  obtain ⟨t, ht⟩ : ∃ t : ℕ → ℝ, ∀ m, ∑ i, ∑ b ∈ range nb, D b * (f b (x i) * cvl (τ b) (σ b m) (x i)) - ∑ b ∈ range nb, D b * ip (s b) (σ b m) = t m := ⟨_, fun _ => rfl⟩
  have T (b) : Trial (lc nm t (σ b)) := trial_lc fun m _ => hσ b m
  have H := sle (n := nb) fun b _ => mul_le_mul_of_nonneg_left (band (hτ b) ((hs b).sub ((T b).const_mul (-1))) (f b) x) (hD b).le
  --> H : ∑ i ∈ range nb, D i * (∑ i_1, (f i (x i_1) * cvl (τ i) (fun x => s i x - -1 * lc nm t (σ i) x) (x i_1) - vol (4 * τ i) / 2 * f i (x i_1) ^ 2) - (ip (fun x => s i x - -1 * lc nm t (σ i) x) fun x => s i x - -1 * lc nm t (σ i) x) / 2) ≤ ∑ i ∈ range nb, D i * ∑ i_1, ∑ j < i_1, vol (4 * τ i) * rexp (-τ i * ‖x i_1 - x j‖ ^ 2) * (f i (x i_1) * f i (x j))
  have c (b y) : cvl (τ b) (fun x => s b x - -1 * lc nm t (σ b) x) y = cvl (τ b) (s b) y + ∑ m ∈ range nm, t m * cvl (τ b) (σ b m) y := by
    have w := (trial_gs (A := y) (mul_pos two_pos (hτ b))).weight
    --> w : Weight (gs (2 * τ b) y)
    simp only [cvl, ip_comm _ (gs _ _), neg_one_mul, sub_neg_eq_add]; /-> ⊢ (ip (gs (2 * τ b) y) fun x => s b x + lc nm t (σ b) x) = ip (gs (2 * τ b) y) (s b) + ∑ x ∈ range nm, t x * ip (gs (2 * τ b) y) (σ b x) -/ rw [ip_add w (hs b) (T b), ip_lc' (fun m _ => hσ b m) w]
  simp only [c, ip_sq (hs _) (T _), ip_quad (hσ _) (hσ _), ip_lc' (fun m _ => hσ _ m) (hs _).weight] at H
  --> H : ∑ x_1 ∈ range nb, D x_1 * (∑ x_2, (f x_1 (x x_2) * (cvl (τ x_1) (s x_1) (x x_2) + ∑ m ∈ range nm, t m * cvl (τ x_1) (σ x_1 m) (x x_2)) - vol (4 * τ x_1) / 2 * f x_1 (x x_2) ^ 2) - (ip (s x_1) (s x_1) - 2 * -1 * ∑ i ∈ range nm, t i * ip (s x_1) (σ x_1 i) + (-1) ^ 2 * quad nm (fun i j => ip (σ x_1 i) (σ x_1 j)) t) / 2) ≤ …
  have g := quad_le G t
  --> g : quad nm (fun i j => ∑ b ∈ range nb, D b * ip (σ b i) (σ b j)) t ≤ quad nm (fun i j => if i = j then 1 else 0) t
  simp only [quad_diagonal, quad_sum, quad_mul, one_mul] at g
  --> g : ∑ x ∈ range nb, D x * quad nm (fun i j => ip (σ x i) (σ x j)) t ≤ ∑ x ∈ range nm, t x ^ 2
  have e : ∑ m ∈ range nm, t m^2 = ∑ b ∈ range nb, D b * (∑ i, f b (x i) * ∑ m ∈ range nm, t m * cvl (τ b) (σ b m) (x i) - ∑ m ∈ range nm, t m * ip (s b) (σ b m)) := by
    rw [sc fun m _ => (sq (t m)).trans (congrArg _ (ht m).symm)]
    --> ⊢ ∑ i ∈ range nm, t i * (∑ i_1, ∑ b ∈ range nb, D b * (f b (x i_1) * cvl (τ b) (σ b i) (x i_1)) - ∑ b ∈ range nb, D b * ip (s b) (σ b i)) = …
    simp only [mul_sub, mul_sum, sum_sub_distrib, sum_comm (t := range nm), sum_comm (s := univ) (t := range nb), mul_left_comm]
  simp only [ht]; simp only [sum_comm (t := range nb), ← mul_sum]
  --> ⊢ ∑ x_1 ∈ range nb, D x_1 * ∑ i, (f x_1 (x i) * cvl (τ x_1) (s x_1) (x i) - vol (4 * τ x_1) / 2 * f x_1 (x i) ^ 2) - … + (∑ x ∈ range nm, t x ^ 2) / 2 ≤ ∑ x_1 ∈ range nb, D x_1 * ∑ i, ∑ i_1 < i, vol (4 * τ x_1) * rexp (-τ x_1 * ‖x i - x i_1‖ ^ 2) * (f x_1 (x i) * f x_1 (x i_1))
  refine le_trans ?_ H
  --> ⊢ … ≤ ∑ x_1 ∈ range nb, D x_1 * (∑ x_2, (f x_1 (x x_2) * (cvl (τ x_1) (s x_1) (x x_2) + ∑ m ∈ range nm, t m * cvl (τ x_1) (σ x_1 m) (x x_2)) - vol (4 * τ x_1) / 2 * f x_1 (x x_2) ^ 2) - (ip (s x_1) (s x_1) - 2 * -1 * ∑ i ∈ range nm, t i * ip (s x_1) (σ x_1 i) + (-1) ^ 2 * quad nm (fun i j => ip (σ x_1 i) (σ x_1 j)) t) / 2)
  have l (a b c d e : ℝ) (h : c = b) (h' : d ≤ c) (h2 : a + b - d/2 = e) : a + c/2 ≤ e := by linarith
  refine l _ _ _ _ _ e g ?_
  --> ⊢ … + ∑ b ∈ range nb, D b * (∑ i, f b (x i) * ∑ m ∈ range nm, t m * cvl (τ b) (σ b m) (x i) - ∑ m ∈ range nm, t m * ip (s b) (σ b m)) - (∑ x ∈ range nb, D x * quad nm (fun i j => ip (σ x i) (σ x j)) t) / 2 = …
  rw [sum_div, sum_div, ← sum_sub_distrib, ← sum_add_distrib, ← sum_sub_distrib]
  exact sc fun b _ => by simp only [mul_add, sum_sub_distrib, sum_add_distrib]; /-> b : ℕ;  x✝ : b < nb  ⊢ (long) -/ ring
def RS (n : ℕ) (c e : ℕ → ℝ) (A : Space) := lc n c fun i => gs (e i) A
def HS (h n : ℕ) (c e : ℕ → ℝ) (A x : Space) := HH h A x * RS n c e A x
def GS (l n : ℕ) (c e : ℕ → ℝ) (A x : Space) := (‖x-A‖^2)^l * RS n c e A x
variable {n m h k l : ℕ} {c d e f : ℕ → ℝ} {A B : Space}
lemma t_RS (he : ∀ i, 0 < e i) : Trial (RS n c e A) := trial_lc fun i _ => trial_gs (he i)
lemma t_HS (he : ∀ i, 0 < e i) : Trial (HS h n c e A) := by have : Trial (RS n c e A) := t_RS he; unfold HS; /-> ⊢ Trial fun x => HH h A x * RS n c e A x -/ fun_prop
lemma t_GS (he : ∀ i, 0 < e i) : Trial (GS h n c e A) := by have : Trial (RS n c e A) := t_RS he; unfold GS; /-> ⊢ Trial fun x => (‖x - A‖ ^ 2) ^ h * RS n c e A x -/ fun_prop
lemma HS0 : HS 0 n c e A = RS n c e A := by ext x; /-> x : Space  ⊢ HS 0 n c e A x = RS n c e A x -/ simp [HS, HH, harm]
lemma RS_mul (x) : RS n c e A x * RS m d f A x = RS (n*m) (fun p => c (p/m) * d (p%m)) (fun p => e (p/m) + f (p%m)) A x := by
  simp only [RS, lc]; rw [sum_range_div_mod n m fun i j => c i * d j * gs (e i + f j) A x, sum_mul_sum]
  --> ⊢ ∑ i ∈ range n, ∑ j ∈ range m, c i * gs (e i) A x * (d j * gs (f j) A x) = ∑ i ∈ range n, ∑ j ∈ range m, c i * d j * gs (e i + f j) A x
  exact sc fun _ _ => sc fun _ _ => by rw [← gs_same]; /-> x✝² : x✝³ < n;  x✝ : x✝¹ < m  ⊢ c x✝³ * gs (e x✝³) A x * (d x✝¹ * gs (f x✝¹) A x) = c x✝³ * d x✝¹ * (gs (e x✝³) A x * gs (f x✝¹) A x) -/ ring
lemma RS_sum (c e : ℕ → ℕ → ℝ) (x) : ∑ b ∈ range n, d b * RS m (c b) (e b) A x = RS (n*m) (fun p => d (p/m) * c (p/m) (p%m)) (fun p => e (p/m) (p%m)) A x := by
  simp only [RS, lc]; rw [sum_range_div_mod n m fun i j => d i * c i j * gs (e i j) A x]; /-> ⊢ ∑ x_1 ∈ range n, d x_1 * ∑ x_2 ∈ range m, c x_1 x_2 * gs (e x_1 x_2) A x = ∑ i ∈ range n, ∑ j ∈ range m, d i * c i j * gs (e i j) A x -/ simp only [mul_sum, mul_assoc]
lemma ip_RS {w g : Space → ℝ} (hw : Tempered w) (hg : Trial g) (he : ∀ i, 0 < e i) :
    ip (fun x => w x * RS n c e A x) g = ∑ i ∈ range n, c i * ip (fun x => w x * gs (e i) A x) g := by
  rw [← ip_lc (fun i _ => by have := trial_gs (A := A) (he i); fun_prop) hg.weight]; congr 1; ext x; /-> x : Space  ⊢ w x * RS n c e A x = lc n c (fun i x => w x * gs (e i) A x) x -/ simp only [RS, lc, mul_sum, mul_left_comm]
lemma ip_RR {w v : Space → ℝ} (hw : Tempered w) (hv : Tempered v) (he : ∀ i, 0 < e i) (hf : ∀ i, 0 < f i) :
    ip (fun x => w x * RS n c e A x) (fun x => v x * RS m d f A x) = ∑ i ∈ range n, c i * ∑ j ∈ range m, d j * ∫ x, w x * v x * gs (e i + f j) A x := by
  have : Trial (RS m d f A) := t_RS hf
  rw [ip_RS hw (by fun_prop) he]; refine sc fun i _ => ?_
  --> i : ℕ;  x✝ : i < n  ⊢ (c i * ip (fun x => w x * gs (e i) A x) fun x => v x * RS m d f A x) = …
  have := trial_gs (A := A) (he i)
  --> this : Trial (gs (e i) A)
  rw [ip_comm, ip_RS hv (by fun_prop) hf]; congr 1; refine sc fun j _ => ?_
  --> j : ℕ;  x✝ : j < m  ⊢ (d j * ip (fun x => v x * gs (f j) A x) fun x => w x * gs (e i) A x) = …
  rw [ip]; congr 2; ext x; rw [← gs_same]; /-> x : Space  ⊢ v x * gs (f j) A x * (w x * gs (e i) A x) = w x * v x * (gs (e i) A x * gs (f j) A x) -/ ring
lemma HS_HS (hh : h < 9) (hk : k < 9) (he : ∀ i, 0 < e i) (hf : ∀ i, 0 < f i) : ip (HS h n c e A) (HS k m d f A) =
    if h = k then ∑ i ∈ range n, c i * ∑ j ∈ range m, d j * hnorm (lof h) (e i + f j) else 0 := by
  refine (ip_RR (tem_HH h) (tem_HH k) he hf).trans ?_
  --> ⊢ ∑ i ∈ range n, c i * ∑ j ∈ range m, d j * ∫ (x : Space), HH h A x * HH k A x * gs (e i + f j) A x = …
  simp only [int_HH (add_pos (he _) (hf _)) hh hk]; /-> ⊢ (∑ x ∈ range n, c x * ∑ x_1 ∈ range m, d x_1 * if h = k then hnorm (lof h) (e x + f x_1) else 0) = … -/ split_ifs <;> simp
lemma GS_GS (hl : l < 3) (he : ∀ i, 0 < e i) : ip (GS l n c e A) (GS l n c e A) = ∑ i ∈ range n, c i * ∑ j ∈ range n, c j * rnorm l (e i + e j) := by
  unfold GS; rw [ip_RR (by fun_prop) (by fun_prop) he he]; /-> ⊢ ∑ i ∈ range n, c i * ∑ j ∈ range n, c j * ∫ (x : Space), (‖x - A‖ ^ 2) ^ l * (‖x - A‖ ^ 2) ^ l * gs (e i + e j) A x = … -/ simp only [← sq, int_rr (add_pos (he _) (he _)) hl]
lemma HS_gs (hh : h < 9) (he : ∀ i, 0 < e i) {b} (hb : 0 < b) : ip (HS h n c e A) (gs b B) = HH h A B * ∑ i ∈ range n, c i * ((b/(e i+b))^lof h * ovl (e i) b (‖B-A‖^2)) := by
  unfold HS; rw [ip_RS (tem_HH h) (trial_gs hb) he, mul_sum]; /-> ⊢ ∑ i ∈ range n, c i * ip (fun x => HH h A x * gs (e i) A x) (gs b B) = ∑ i ∈ range n, HH h A B * (c i * …) -/ exact sc fun i _ => by rw [ip, int_Hg (add_pos (he i) hb) hh, norm_sub_rev]; /-> i : ℕ;  x✝ : i < n  ⊢ c i * (HH h A B * (b / (e i + b)) ^ lof h * ovl (e i) b (‖B - A‖ ^ 2)) = … -/ ring
lemma GS_gs (hl : l < 3) (he : ∀ i, 0 < e i) {b} (hb : 0 < b) : ip (GS l n c e A) (gs b B) = ∑ i ∈ range n, c i * (rpol l ((b/(e i+b))^2*‖B-A‖^2) (1/(2*(e i+b))) * ovl (e i) b (‖B-A‖^2)) := by
  unfold GS; rw [ip_RS (by fun_prop) (trial_gs hb) he]; refine sc fun i _ => ?_
  --> i : ℕ;  x✝ : i < n  ⊢ c i * ip (fun x => (‖x - A‖ ^ 2) ^ l * gs (e i) A x) (gs b B) = …
  have p := add_pos (he i) hb
  --> p : 0 < e i + b
  simp only [ip, mul_assoc]; rw [pull p, int_r p hl, pc_l p, ovl, norm_sub_rev]; /-> ⊢ c i * (rexp (-(e i * b / (e i + b)) * ‖B - A‖ ^ 2) * (… * vol (e i + b))) = c i * (rpol l ((b / (e i + b)) ^ 2 * ‖B - A‖ ^ 2) (1 / (2 * (e i + b))) * (rexp (-(e i * b / (e i + b)) * ‖B - A‖ ^ 2) * vol (e i + b))) -/ ring
lemma cvl_HS (hh : h < 9) (he : ∀ i, 0 < e i) {τ} (hτ : 0 < τ) : cvl τ (HS h n c e A) = HS h n (fun i => c i * cvc τ (lof h) (e i)) (fun i => cve τ (e i)) A := by
  ext x; rw [cvl, HS_gs hh he (by positivity), HS]; congr 1; /-> x : Space  ⊢ ∑ i ∈ range n, c i * ((2 * τ / (e i + 2 * τ)) ^ lof h * ovl (e i) (2 * τ) (‖x - A‖ ^ 2)) = RS n … (fun i => cve τ (e i)) A x -/ exact sc fun i _ => by simp only [cvc, cve, gs, ovl]; /-> i : ℕ;  x✝ : i < n  ⊢ c i * ((2 * τ / (e i + 2 * τ)) ^ lof h * (rexp (-(e i * (2 * τ) / (e i + 2 * τ)) * ‖x - A‖ ^ 2) * vol (e i + 2 * τ))) = c i * ((2 * τ / (e i + 2 * τ)) ^ lof h * vol (e i + 2 * τ)) * rexp (-(e i * (2 * τ) / (e i + 2 * τ)) * ‖x - A‖ ^ 2) -/ ring
lemma cvl_RS (he : ∀ i, 0 < e i) {τ} (hτ : 0 < τ) : cvl τ (RS n c e A) = RS n (fun i => c i * cvc τ 0 (e i)) (fun i => cve τ (e i)) A := by
  rw [← HS0, cvl_HS (by norm_num) he hτ, HS0]; /-> ⊢ RS n (fun i => c i * cvc τ (lof 0) (e i)) (fun i => cve τ (e i)) A = … -/ rfl
lemma cve_pos {t e : ℝ} (h : 0 < t) (h' : 0 < e) : 0 < cve t e := by unfold cve; /-> ⊢ 0 < e * (2 * t) / (e + 2 * t) -/ positivity
end QM
end
end

-- Module Ker
def Ker.Facts : Prop :=
  (∀ «a» : ℕ, «a» < (5 : ℕ) → (∀ «b» : ℕ, «b» < (5 : ℕ) → (∀ «k» : ℕ, «k» < (450 : ℕ) → (∀ «s» : ℕ, «s» < (2 : ℕ) → (∀ «i» : ℕ, «i» < ((450 : ℕ) - «k») → ((-(Numerics.«d_fe» «a» «b» «k»)) ≤ (Numerics.«flo» «a» «b» «s» («k» + «i»)))))))) ∧
  (∀ «a» : ℕ, «a» < (5 : ℕ) → (∀ «c» … (the rest restates the numerics in Lean)
section
noncomputable section
namespace QM
open Finset Numerics Real
lemma pTg (b) : 0 < Tg b := exp_pos _
lemma pTl (b) : 0 < Tl b := exp_pos _
lemma pBe (b i) : 0 < Be b i := exp_pos _
lemma pGa (b i) : 0 < Ga b i := exp_pos _
lemma pRa (b i) : 0 < Ra b i := exp_pos _
lemma pe1 (p) : 0 < e1 p := cve_pos (pTg _) (pGa _ _)
lemma pe2 (p) : 0 < e2 p := add_pos (pBe _ _) (cve_pos (pTl _) (pRa _ _))
lemma pe3 (p) : 0 < e3 p := add_pos (pBe _ _) (pBe _ _)
def ff (a b : ℕ) := RS 7 (d_fc a b) (Be b) (XA a)
def sL (a b : ℕ) := RS 6 (d_lq a b) (Ra b) (XA a)
def sG (b : ℕ) := lc 11 (fun _ => 1) fun a => RS 4 (d_gq b a) (Ga b) (XA a)
def sM (a b m : ℕ) := HS (m/3) 6 (d_mq a (rad m) b) (Ra b) (XA a)
def vM (a m : ℕ) := HS (m/3) 210 (c4 a (rad m)) e2 (XA a)
def cM (a m : ℕ) := ∑ b ∈ range 5, Dl b * ip (sL a b) (sM a b m)
def UG (y : Space) := ∑ a ∈ range 11, RS 104 (c1 a) e1 (XA a) y
def UL (a : ℕ) (y : Space) := RS 210 (c2 a) e2 (XA a) y + RS 245 (c3 a) e3 (XA a) y
def VT (y : Space) := UG y + ∑ a ∈ range 5, UL a y - ∑ a ∈ range 11, nZ a / ‖y - XA a‖
lemma w_VT : Weight VT := by
  have (a : ℕ) : Weight (RS 104 (c1 a) e1 (XA a)) := (t_RS pe1).weight
  have (a : ℕ) : Weight (UL a) := ((t_RS pe2).add (t_RS pe3)).weight
  unfold VT UG; /-> ⊢ Weight fun y => ∑ a ∈ range 11, RS 104 (c1 a) e1 (XA a) y + ∑ a ∈ range 5, UL a y - ∑ a ∈ range 11, nZ a / ‖y - XA a‖ -/ fun_prop
lemma rad_div (m) : rad m / 3 = lof (m/3) := by unfold rad; /-> ⊢ (3 * lof (m / 3) + m % 3) / 3 = lof (m / 3) -/ omega
lemma RS_RS {n m c d e f a b} (he : ∀ i, 0 < e i) (hf : ∀ i, 0 < f i) : ip (RS n c e (XA a)) (RS m d f (XA b)) = ∑ i ∈ range n, c i * ∑ j ∈ range m, d j * ovl (e i) (f j) (nD a b) := by
  rw [RS, RS, ip_lc2 (fun i _ => trial_gs (he i)) (fun i _ => trial_gs (hf i))]; /-> ⊢ ∑ i ∈ range n, c i * ∑ j ∈ range m, d j * ip (gs (e i) (XA a)) (gs (f j) (XA b)) = … -/ simp only [ip, int_gs2 (add_pos (he _) (hf _)), XA_dist]
lemma vM_eq (a) {m} (hm : m < 27) (y) : ∑ b ∈ range 5, Dl b * (ff a b y * cvl (Tl b) (sM a b m) y) = vM a m y := by
  simp only [sM, cvl_HS (show m/3 < 9 by omega) (pRa _) (pTl _), ff, HS, mul_left_comm _ (HH _ _ _), RS_mul, ← mul_sum, RS_sum, ← rad_div]; /-> ⊢ HH (m / 3) (XA a) y * RS (5 * (7 * 6)) (fun p => Dl (p / (7 * 6)) * (d_fc a (p / (7 * 6)) (p % (7 * 6) / 6) * (d_mq a (rad m) (p / (7 * 6)) (p % (7 * 6) % 6) * cvc (Tl (p / (7 * 6))) (rad m / 3) (Ra (p / (7 * 6)) (p % (7 * 6) % 6))))) (fun p => Be (p / (7 * 6)) (p % (7 * 6) / 6) + cve (Tl (p / (7 * 6))) (Ra (p / (7 * 6)) (p % (7 * 6) % 6))) (XA a) y = vM a m y -/ rfl
lemma UL_eq (a y) : ∑ b ∈ range 5, Dl b * (ff a b y * cvl (Tl b) (sL a b) y - vol (4*Tl b)/2 * ff a b y^2) = UL a y := by
  simp only [sL, cvl_RS (pRa _) (pTl _), ff, sq, RS_mul, mul_sub, ← mul_assoc _ (vol _/2)]
  --> ⊢ ∑ x ∈ range 5, (Dl x * RS (7 * 6) (fun p => d_fc a x (p / 6) * (d_lq a x (p % 6) * cvc (Tl x) 0 (Ra x (p % 6)))) (fun p => Be x (p / 6) + cve (Tl x) (Ra x (p % 6))) (XA a) y - Dl x * (vol (4 * Tl x) / 2) * RS (7 * 7) (fun p => d_fc a x (p / 7) * d_fc a x (p % 7)) (fun p => Be x (p / 7) + Be x (p % 7)) (XA a) y) = UL a y
  simp only [sub_eq_add_neg, ← neg_mul, sum_add_distrib, RS_sum]; rfl
lemma UG_eq (y) : ∑ b ∈ range 26, Dg b * cvl (Tg b) (sG b) y = UG y := by
  simp only [cvl, sG, ip_lc (fun a _ => t_RS (pGa _)) (trial_gs (mul_pos two_pos (pTg _))).weight, one_mul, mul_sum]
  --> ⊢ ∑ x ∈ range 26, ∑ i ∈ range 11, Dg x * ip (RS 4 (d_gq x i) (Ga x) (XA i)) (gs (2 * Tg x) y) = UG y
  rw [sum_comm]; refine sc fun a _ => ?_
  --> a : ℕ;  x✝ : a < 11
  --> ⊢ ∑ x ∈ range 26, Dg x * ip (RS 4 (d_gq x a) (Ga x) (XA a)) (gs (2 * Tg x) y) = RS 104 (c1 a) e1 (XA a) y
  simp only [← cvl.eq_1, cvl_RS (pGa _) (pTg _), RS_sum]; /-> ⊢ RS (26 * 4) (fun p => Dg (p / 4) * (d_gq (p / 4) a (p % 4) * cvc (Tg (p / 4)) 0 (Ga (p / 4) (p % 4)))) (fun p => cve (Tg (p / 4)) (Ga (p / 4) (p % 4))) (XA a) y = RS 104 (c1 a) e1 (XA a) y -/ rfl
variable (K : Ker.Facts)
include K
lemma ff_le {b} (hb : b < 5) {y : Space} (hy : ∀ a, 0 < ‖y - XA a‖) : ∑ a ∈ range 5, ff a b y^2 ≤ 1 := by
  obtain ⟨k1, k2, k3, -⟩ := K
  --> k1 : ∀ a < 5, ∀ b < 5, ∀ k < 450, ∀ s < 2, ∀ i < 450 - k, -d_fe a b k ≤ flo a b s (k + i)
  --> k2 : ∀ a < 5, ∀ c < 5, d_dn a c = 0 ∨ (↑(d_dn a c) / 100) ^ 2 ≤ nD a c
  --> k3 : ∀ a < 5, ∀ b < 5, ∀ k < 450, ∑ c ∈ range 5, d_fe c b (min 449 (max k (d_dn a c - k - 1))) ^ 2 ≤ 1
  obtain ⟨a, ha, mn⟩ := exists_min_image (range 5) (fun a => ‖y - XA a‖) (by simp)
  --> a : ℕ;  ha : a ∈ range 5;  mn : ∀ x' ∈ range 5, ‖y - XA a‖ ≤ ‖y - XA x'‖
  rw [mem_range] at ha
  --> ha : a < 5
  have l := Nat.floor_le (show 0 ≤ 100*‖y - XA a‖ by positivity)
  --> l : ↑⌊100 * ‖y - XA a‖⌋₊ ≤ 100 * ‖y - XA a‖
  have u := Nat.lt_floor_add_one (100*‖y - XA a‖)
  --> u : 100 * ‖y - XA a‖ < ↑⌊100 * ‖y - XA a‖⌋₊ + 1
  generalize ⌊100*‖y - XA a‖⌋₊ = n at l u
  --> n : ℕ;  l : ↑n ≤ 100 * ‖y - XA a‖;  u : 100 * ‖y - XA a‖ < ↑n + 1
  refine le_trans (sle fun c hc => ?_) (k3 a ha b hb (min 449 n) (by omega))
  --> c : ℕ;  hc : c < 5
  --> ⊢ ff c b y ^ 2 ≤ d_fe c b (min 449 (max (min 449 n) (d_dn a c - min 449 n - 1))) ^ 2
  generalize hk : min 449 (max (min 449 n) (d_dn a c - min 449 n - 1)) = k
  --> k : ℕ;  hk : min 449 (max (min 449 n) (d_dn a c - min 449 n - 1)) = k
  --> ⊢ ff c b y ^ 2 ≤ d_fe c b k ^ 2
  have k0 : k < 450 := by omega
  have d : (d_dn a c : ℝ)/100 ≤ ‖XA a - XA c‖ := by
    rcases k2 a ha c hc with h | h
    --> h : d_dn a c = 0
    · simp [h]
    --> h : (↑(d_dn a c) / 100) ^ 2 ≤ nD a c
    · rwa [← sq_le_sq₀ (by positivity) (by positivity), XA_dist]
  have r : (k:ℝ)/100 ≤ ‖y - XA c‖ := by
    obtain h | h : k ≤ n ∨ k+n+1 ≤ d_dn a c := by omega
    all_goals rify at h; linarith [mn c (mem_range.2 hc), norm_sub_le_norm_sub_add_norm_sub (XA a) y (XA c), norm_sub_rev y (XA a)]
  have e (s) (hs : s < 2) : -d_fe c b k ≤ (-1)^s * ff c b y := by
    have := Minorant.le (g := fun i => fm (k+i)) (n := 6) (.sum fun j _ => minorant_gaussian ((-1)^s * d_fc c b j) (pBe b j).le) (k1 c hc b hb k k0 s hs) (by omega) (by simp [fm, k0]; positivity) (hy c) (by simpa [fm, k0] using r) (.inl (by simp [fm, k0.le]))
    --> this : -d_fe c b k ≤ ∑ j ∈ range 7, (-1) ^ s * d_fc c b j * rexp (-Be b j * ‖y - XA c‖ ^ 2)
    simpa only [ff, RS, lc, gs, mul_sum, mul_assoc] using this
  exact sq_le_sq' (by linarith [e 0 (by omega)]) (by linarith [e 1 (by omega)])
lemma ker_le {y z : Space} (hy : ∀ a, 0 < ‖y - XA a‖) (hz : ∀ a, 0 < ‖z - XA a‖) (h : y ≠ z) :
    ∑ b ∈ range 26, Dg b * (vol (4*Tg b) * exp (-Tg b*‖y-z‖^2)) + ∑ a ∈ range 5, ∑ b ∈ range 5, Dl b * (vol (4*Tl b) * exp (-Tl b*‖y-z‖^2) * (ff a b y * ff a b z)) ≤ 1/‖y-z‖ + 0.000000001 := by
  obtain ⟨k1, k2, k3, k4⟩ := K.2.2.2.1
  --> k1 : 0 < d_nk;  k2 : d_km 0 = 0;  k3 : d_km d_nk = 0
  --> k4 : ∀ i < d_nk, -1e-9 ≤ kP (d_km i) (d_km (i + 1)) 0 + ∑ k ∈ range 6, min 0 (kP (d_km i) (d_km (i + 1)) (k + 1))
  have r := norm_pos_iff.2 (sub_ne_zero.2 h)
  --> r : 0 < ‖y - z‖
  have := Minorant.le (g := d_km) (n := 6) (((minorant_poles 0 1 (by simp)).add (.sum fun b _ => minorant_gaussian (-(Dg b * vol (4*Tg b))) (pTg b).le)).add (.sum fun b _ => minorant_gaussian (-(Dl b * vol (4*Tl b))) (pTl b).le)) k4 k1 k2.ge r (k2.le.trans r.le) (.inl k3)
  --> this : -1e-9 ≤ 0 / ‖y - z‖ ^ 2 + 1 / ‖y - z‖ + ∑ j ∈ range 26, -(Dg j * vol (4 * Tg j)) * rexp (-Tg j * ‖y - z‖ ^ 2) + ∑ j ∈ range 5, -(Dl j * vol (4 * Tl j)) * rexp (-Tl j * ‖y - z‖ ^ 2)
  simp only [neg_mul (_ * _), sum_neg_distrib, mul_assoc, zero_div] at this
  --> this : -1e-9 ≤ 0 + 1 / ‖y - z‖ + -∑ x ∈ range 26, Dg x * (vol (4 * Tg x) * rexp (-Tg x * ‖y - z‖ ^ 2)) + -∑ x ∈ range 5, Dl x * (vol (4 * Tl x) * rexp (-Tl x * ‖y - z‖ ^ 2))
  have : ∑ a ∈ range 5, ∑ b ∈ range 5, Dl b * (vol (4*Tl b) * exp (-Tl b*‖y-z‖^2) * (ff a b y * ff a b z)) ≤ ∑ b ∈ range 5, Dl b * (vol (4*Tl b) * exp (-Tl b*‖y-z‖^2)) := by
    rw [sum_comm]; refine sle fun b hb => ?_
    --> b : ℕ;  hb : b < 5  ⊢ ∑ x ∈ range 5, Dl b * (… * (ff x b y * ff x b z)) ≤ …
    simp only [← mul_sum]; refine mul_le_mul_of_nonneg_left (mul_le_of_le_one_right (by unfold vol; positivity) ?_) (exp_pos _).le
    --> ⊢ ∑ i ∈ range 5, ff i b y * ff i b z ≤ 1
    have := sle (n := 5) fun a _ => two_mul_le_add_sq (ff a b y) (ff a b z)
    --> this : ∑ i ∈ range 5, 2 * ff i b y * ff i b z ≤ ∑ i ∈ range 5, (ff i b y ^ 2 + ff i b z ^ 2)
    simp only [mul_assoc, ← mul_sum, sum_add_distrib] at this
    --> this : 2 * ∑ i ∈ range 5, ff i b y * ff i b z ≤ ∑ x ∈ range 5, ff x b y ^ 2 + ∑ x ∈ range 5, ff x b z ^ 2
    linarith [ff_le K hb hy, ff_le K hb hz]
  linarith
lemma pot_le : ∀ᵐ x : Config 40, EK + ∑ i, VT (x i) + ∑ a ∈ range 5, ∑ m ∈ range 27, (∑ i, vM a m (x i) - cM a m)^2/2 ≤ (molecule 40 20 nuclei).potential x := by
  filter_upwards [ae_distinct, ae_all_iff.2 fun i : Fin 40 => ae_particle ae_off i] with x d o
  --> x : Config 40;  d : ∀ (i j : Fin 40), i ≠ j → x i ≠ x j;  o : ∀ (i : Fin 40) (a : ℕ), 0 < ‖x i - XA a‖
  have g := group 26 0 pTg (D := Dg) (fun _ => exp_pos _) (fun _ _ => 1) sG (fun b _ => sG b) (fun b => trial_lc fun _ _ => t_RS (pGa b)) (fun b _ => trial_lc fun _ _ => t_RS (pGa b)) (by simp [psd]) x
  --> g : ∑ i, ∑ b ∈ range 26, Dg b * (1 * cvl (Tg b) (sG b) (x i) - vol (4 * Tg b) / 2 * 1 ^ 2) - (∑ b ∈ range 26, Dg b * ip (sG b) (sG b)) / 2 + (∑ m ∈ range 0, (∑ i, ∑ b ∈ range 26, Dg b * (1 * cvl (Tg b) (sG b) (x i)) - ∑ b ∈ range 26, Dg b * ip (sG b) (sG b)) ^ 2) / 2 ≤ ∑ i, ∑ j < i, ∑ b ∈ range 26, Dg b * (vol (4 * Tg b) * rexp (-Tg b * ‖x i - x j‖ ^ 2) * (1 * 1))
  have eg : ∑ b ∈ range 26, Dg b * ip (sG b) (sG b) = EG := sc fun b _ => by
    --> b : ℕ;  x✝ : b < 26
    --> ⊢ Dg b * ip (sG b) (sG b) = Dg b * ∑ a ∈ range 11, ∑ c ∈ range 11, ∑ i ∈ range 4, d_gq b a i * ∑ j ∈ range 4, d_gq b c j * ovl (Ga b i) (Ga b j) (nD a c)
    rw [sG, ip_lc2 (fun _ _ => t_RS (pGa b)) (fun _ _ => t_RS (pGa b))]; /-> ⊢ Dg b * ∑ i ∈ range 11, 1 * ∑ j ∈ range 11, 1 * ip (RS 4 (d_gq b i) (Ga b) (XA i)) (RS 4 (d_gq b j) (Ga b) (XA j)) = … -/ simp only [one_mul, RS_RS (pGa b) (pGa b)]
  simp only [card_range, Nat.cast_zero, zero_mul, one_mul, one_pow, mul_one, mul_sub, sum_sub_distrib, UG_eq, eg, sum_const, card_univ, Fintype.card_fin, nsmul_eq_mul] at g
  --> g : ∑ x_1, UG (x x_1) - ↑40 * ∑ x ∈ range 26, Dg x * (vol (4 * Tg x) / 2) - EG / 2 + 0 / 2 ≤ ∑ x_1, ∑ x_2 < x_1, ∑ x_3 ∈ range 26, Dg x_3 * (vol (4 * Tg x_3) * rexp (-Tg x_3 * ‖x x_1 - x x_2‖ ^ 2))
  have l := sle (n := 5) fun a ha => group 5 27 pTl (D := Dl) (fun _ => exp_pos _) (ff a) (sL a) (sM a) (fun b => t_RS (pRa b)) (fun b _ => t_HS (pRa b)) (psd_congr (K.2.2.2.2.1 a ha) fun m hm n hn => by
    --> a : ℕ;  ha : a < 5;  m : ℕ;  hm : m < 27;  n : ℕ;  hn : n < 27
    --> ⊢ ((if m = n then 1 else 0) - ∑ b ∈ range 5, Dl b * if m / 3 = n / 3 then ∑ i ∈ range 6, d_mq a (rad m) b i * ∑ j ∈ range 6, d_mq a (rad n) b j * hnorm (lof (m / 3)) (Ra b i + Ra b j) else 0) = (if m = n then 1 else 0) - ∑ b ∈ range 5, Dl b * ip (sM a b m) (sM a b n)
    simp only [sM, HS_HS (show m/3 < 9 by omega) (show n/3 < 9 by omega) (pRa _) (pRa _)]) x
  have el (a) : ∑ b ∈ range 5, Dl b * ip (sL a b) (sL a b) = EL a := by simp only [sL, RS_RS (pRa _) (pRa _), EL]
  have em (a) : (∑ m ∈ range 27, (∑ i, ∑ b ∈ range 5, Dl b * (ff a b (x i) * cvl (Tl b) (sM a b m) (x i)) - ∑ b ∈ range 5, Dl b * ip (sL a b) (sM a b m))^2)/2 = ∑ m ∈ range 27, (∑ i, vM a m (x i) - cM a m)^2/2 := by
    rw [sum_div]; /-> ⊢ ∑ i ∈ range 27, (∑ i_1, ∑ b ∈ range 5, Dl b * (ff a b (x i_1) * cvl (Tl b) (sM a b i) (x i_1)) - ∑ b ∈ range 5, Dl b * ip (sL a b) (sM a b i)) ^ 2 / 2 = … -/ exact sc fun m hm => by simp only [vM_eq a hm, cM]
  simp only [UL_eq, el, em] at l
  --> l : ∑ x_1 ∈ range 5, (∑ x_2, UL x_1 (x x_2) - EL x_1 / 2 + ∑ m ∈ range 27, (∑ i, vM x_1 m (x i) - cM x_1 m) ^ 2 / 2) ≤ ∑ i ∈ range 5, ∑ i_1, ∑ j < i_1, ∑ b ∈ range 5, Dl b * (vol (4 * Tl b) * rexp (-Tl b * ‖x i_1 - x j‖ ^ 2) * (ff i b (x i_1) * ff i b (x j)))
  simp only [sum_add_distrib, sum_sub_distrib, sum_comm (s := range 5) (t := univ), sum_comm (s := range 5) (t := Iio _)] at l
  --> l : ∑ y, ∑ x_1 ∈ range 5, UL x_1 (x y) - ∑ x ∈ range 5, EL x / 2 + ∑ x_1 ∈ range 5, … ≤ ∑ x_1, ∑ y < x_1, ∑ x_2 ∈ range 5, ∑ b ∈ range 5, Dl b * (vol (4 * Tl b) * rexp (-Tl b * ‖x x_1 - x y‖ ^ 2) * (ff x_2 b (x x_1) * ff x_2 b (x y)))
  have k := sum_le_sum (s := univ) fun i _ => sum_le_sum (s := Iio i) fun j hj => ker_le K (o i) (o j) (d i j (mem_Iio.1 hj).ne')
  --> k : ∑ i, ∑ i_1 < i, (∑ b ∈ range 26, Dg b * (vol (4 * Tg b) * rexp (-Tg b * ‖x i - x i_1‖ ^ 2)) + ∑ a ∈ range 5, ∑ b ∈ range 5, Dl b * (vol (4 * Tl b) * rexp (-Tl b * ‖x i - x i_1‖ ^ 2) * (ff a b (x i) * ff a b (x i_1)))) ≤ ∑ i, ∑ i_1 < i, (1 / ‖x i - x i_1‖ + 1e-9)
  simp only [sum_add_distrib] at k
  --> k : ∑ x_1, ∑ x_2 < x_1, ∑ b ∈ range 26, Dg b * (vol (4 * Tg b) * rexp (-Tg b * ‖x x_1 - x x_2‖ ^ 2)) + ∑ x_1, ∑ x_2 < x_1, ∑ a ∈ range 5, ∑ b ∈ range 5, Dl b * (vol (4 * Tl b) * rexp (-Tl b * ‖x x_1 - x x_2‖ ^ 2) * (ff a b (x x_1) * ff a b (x x_2))) ≤ ∑ x_1, ∑ x_2 < x_1, 1 / ‖x x_1 - x x_2‖ + ∑ x, ∑ x < x, 1e-9
  have c : ∑ i : Fin 40, ∑ j ∈ Iio i, (0.000000001:ℝ) ≤ 0.00001 :=
    (sum_le_sum fun i _ => sum_le_sum_of_subset_of_nonneg (subset_univ _) (by norm_num)).trans (by norm_num)
  simp only [molecule, coulomb, nuc_sum, Enuc_eq, EK, VT, sum_add_distrib, sum_sub_distrib]
  --> ⊢ Enuc - 40 * ∑ b ∈ range 26, Dg b * (vol (4 * Tg b) / 2) - EG / 2 - ∑ a ∈ range 5, EL a / 2 - 1e-5 + (∑ x_1, UG (x x_1) + ∑ x_1, ∑ a ∈ range 5, UL a (x x_1) - ∑ x_1, ∑ a ∈ range 11, nZ a / ‖x x_1 - XA a‖) + … ≤ ∑ x_1, ∑ j < x_1, 1 / ‖x x_1 - x j‖ - ∑ x_1, ∑ a ∈ range 11, nZ a / ‖x x_1 - XA a‖ + Enuc
  push_cast at g; /-> g : ∑ x_1, UG (x x_1) - 40 * … - EG / 2 + 0 / 2 ≤ … -/ linarith
lemma VT_ge (F : Bas.Facts) {y : Space} (hy : ∀ a, 0 < ‖y - XA a‖) : d_th * VV y + ∑ a ∈ range 11, d_v0 a ≤ VT y + ∑ a ∈ range 11, d_he a / ‖y - XA a‖^2 := by
  obtain ⟨-, -, -, -, m1, m2, m3⟩ := F.2.2.2.1
  --> m1 : 0 < d_nm;  m2 : d_mesh 0 = 0;  m3 : d_mesh d_nm = 0
  have : ∑ a ∈ range 5, UL a y = ∑ a ∈ range 11, if a < 5 then UL a y else 0 := by simp [sum_range_succ]
  rw [VV_eq F, VT, UG, this, mul_sum]; simp only [← sum_add_distrib, ← sum_sub_distrib]
  --> ⊢ ∑ x ∈ range 11, (d_th * Vr x ‖y - XA x‖ + d_v0 x) ≤ ∑ x ∈ range 11, ((RS 104 (c1 x) e1 (XA x) y + if x < 5 then UL x y else 0) - nZ x / ‖y - XA x‖ + d_he x / ‖y - XA x‖ ^ 2)
  refine sle fun a ha => ?_
  --> a : ℕ;  ha : a < 11
  --> ⊢ d_th * Vr a ‖y - XA a‖ + d_v0 a ≤ (RS 104 (c1 a) e1 (XA a) y + if a < 5 then UL a y else 0) - nZ a / ‖y - XA a‖ + d_he a / ‖y - XA a‖ ^ 2
  obtain ⟨k1, k2⟩ := K.2.2.2.2.2.1 a ha
  --> k1 : 0 < d_he a
  --> k2 : ∀ i < d_nm, d_v0 a ≤ rP a (d_mesh i) (d_mesh (i + 1)) 0 + ∑ k ∈ range 6, min 0 (rP a (d_mesh i) (d_mesh (i + 1)) (k + 1))
  have := Minorant.le (g := d_mesh) (n := 6) (((((minorant_poles (d_he a) (-nZ a) (.inl k1)).add (.sum (J := 104) fun p _ => minorant_gaussian (c1 a p) (pe1 p).le)).add (.sum (J := if a < 5 then 210 else 0) fun p _ => minorant_gaussian (c2 a p) (pe2 p).le)).add
    (.sum (J := if a < 5 then 245 else 0) fun p _ => minorant_gaussian (c3 a p) (pe3 p).le)).add (.sum fun j hj => minorant_gaussian (-d_th * vcA a j) (F.2.1 j hj).1.le)) k2 m1 m2.ge (hy a) (m2.le.trans (hy a).le) (.inl m3)
  --> this : d_v0 a ≤ d_he a / ‖y - XA a‖ ^ 2 + -nZ a / ‖y - XA a‖ + ∑ j ∈ range 104, c1 a j * rexp (-e1 j * ‖y - XA a‖ ^ 2) + ∑ j ∈ range (if a < 5 then 210 else 0), c2 a j * rexp (-e2 j * ‖y - XA a‖ ^ 2) + ∑ j ∈ range (if a < 5 then 245 else 0), c3 a j * rexp (-e3 j * ‖y - XA a‖ ^ 2) + ∑ j ∈ range d_nV, -d_th * vcA a j * rexp (-vE j * ‖y - XA a‖ ^ 2)
  simp only [mul_assoc, ← mul_sum, neg_div] at this
  --> this : d_v0 a ≤ d_he a / ‖y - XA a‖ ^ 2 + -(nZ a / ‖y - XA a‖) + … + … + … + -d_th * ∑ i ∈ range d_nV, vcA a i * rexp (-vE i * ‖y - XA a‖ ^ 2)
  by_cases h : a < 5 <;> simp only [h, if_true, if_false, sum_range_zero, UL, RS, lc, gs, Vr] at this ⊢ <;> linarith
end QM
end
end

-- Module Low
def Low.Facts : Prop :=
  ((∀ «a» : ℕ, «a» < (5 : ℕ) → ((0 : ℝ) < (Numerics.«d_eps» «a»))) ∧ ((((Numerics.«d_M») + (320 : ℕ)) ≤ (Numerics.«d_nP»)) ∧ (((0 : ℝ) ≤ (Numerics.«d_th»)) ∧ ((((Numerics.«d_th») + ((8 : ℝ) * (∑ «a» ∈ Finset.range (11 : ℕ), (Numerics.«d_he» «a»)))) ≤ (1 : ℝ)) ∧ ((((Numerics.«d_th») * (Numerics.«d_ms»)) + (Numerics.«d_mu»)) ≤ (∑ «a» ∈ Finset.range (11 : ℕ), (Numerics.«d_v0» «a»))))))) ∧
  ((-(290.608 : ℝ)) ≤ ((Numerics.«EK» + ((2 : ℝ) * ((((20 : ℝ) * (Numerics.«d_mu»)) - Numerics.«TR») - (∑ «a» ∈ Finset.range (5 : ℕ), ((Numerics.«EM» «a») + ((Numerics.«ER» «a»))))))))) ∧
  (Numerics.psd (Numerics.«d_nP») fun «i» «j» : ℕ => (((Numerics.«d_th») * (Numerics.«YY» «i» «j»)) + ((Numerics.«FF» «i» «j») + (Numerics.«RM» «i» «j»)))) ∧
  True
section
noncomputable section
namespace QM
open Finset Numerics Real Fock
lemma peU (p) : 0 < eU p := exp_pos _
lemma peY (p) : 0 < eY p := exp_pos _
lemma peW (p) : 0 < eW p := add_pos (pe2 _) (peU _)
lemma peG (p) : 0 < eG p := add_pos (pe2 _) (peY _)
lemma er_eq (F : Bas.Facts) {f} (hf : Trial f) {k} (hk : d_M ≤ k) {o : ℕ → ℝ} {n} (hn : ip f f = n) (h : ∀ i < d_N, ip f (bg i) = o i) :
    er f (PF k) = √(n - 2 * (∑ i ∈ range d_N, if d_Pg k i = 0 then 0 else d_Pg k i * o i) + PP k k) := by
  rw [er, ip_sq hf (t_PF F k), PP_eq F, hn, PF_hi hk, ip_lc' (t_bg F) hf.weight, mul_one, one_pow, one_mul]
  --> ⊢ √(n - 2 * ∑ i ∈ range d_N, d_Pg k i * ip f (bg i) + PP k k) = …
  refine congrArg (fun z => √(n - 2*z + PP k k)) (sc fun i hi => ?_)
  --> i : ℕ;  hi : i < d_N  ⊢ d_Pg k i * ip f (bg i) = if d_Pg k i = 0 then 0 else d_Pg k i * o i
  rw [h i hi]; /-> ⊢ d_Pg k i * o i = if d_Pg k i = 0 then 0 else d_Pg k i * o i -/ split_ifs with e <;> simp [e]

def oU (a m : ℕ) := HS (m/3) 14 (qU a (rad m)) eU (XA a)
lemma t_oU (a m) : Trial (oU a m) := t_HS peU
lemma n_oU (a) {m} (hm : m < 27) : ip (oU a m) (oU a m) = nU a (rad m) := by
  rw [oU, HS_HS (by omega) (by omega) peU peU, if_pos rfl, ← rad_div]; /-> ⊢ ∑ i ∈ range 14, qU a (rad m) i * ∑ j ∈ range 14, qU a (rad m) j * hnorm (rad m / 3) (eU i + eU j) = nU a (rad m) -/ simp only [nU, hU]
lemma r_oU (F : Bas.Facts) (a) {m} (hm : m < 27) : er (oU a m) (PF (iU a m)) = rU a m := by
  rw [rU]; refine er_eq F (t_oU a m) (Nat.le_add_right _ _) (n_oU a hm) fun i hi => ?_
  --> i : ℕ;  hi : i < d_N
  --> ⊢ ip (oU a m) (bg i) = harm (m / 3) (d_bR i 0 - nX a 0) (d_bR i 1 - nX a 1) (d_bR i 2 - nX a 2) * ∑ p ∈ range 14, qU a (rad m) p * ((bE i / (eU p + bE i)) ^ lof (m / 3) * ovl (eU p) (bE i) (bX i a))
  rw [oU, bg, HS_gs (by omega) peU (F.1 i hi), XA, pt_dist]; /-> ⊢ HH (m / 3) (pt (nX a)) (pt (d_bR i)) * ∑ i_1 ∈ range 14, qU a (rad m) i_1 * ((bE i / (eU i_1 + bE i)) ^ lof (m / 3) * ovl (eU i_1) (bE i) (∑ k ∈ range 3, (d_bR i k - nX a k) ^ 2)) = … -/ simp only [bX, HH, pt_apply, Fin.val_zero, Fin.val_one, Fin.val_two]
def oY (a m : ℕ) := HS (m/3) 11 (qY a (rad m)) eY (XA a)
lemma t_oY (a m) : Trial (oY a m) := t_HS peY
lemma n_oY (a) {m} (hm : m < 27) : ip (oY a m) (oY a m) = nY a (rad m) := by
  rw [oY, HS_HS (by omega) (by omega) peY peY, if_pos rfl, ← rad_div]; /-> ⊢ ∑ i ∈ range 11, qY a (rad m) i * ∑ j ∈ range 11, qY a (rad m) j * hnorm (rad m / 3) (eY i + eY j) = nY a (rad m) -/ simp only [nY, hY]
lemma r_oY (F : Bas.Facts) (a) {m} (hm : m < 27) : er (oY a m) (PF (iY a m)) = rY a m := by
  rw [rY]; refine er_eq F (t_oY a m) (Nat.le_add_right _ _) (n_oY a hm) fun i hi => ?_
  --> i : ℕ;  hi : i < d_N
  --> ⊢ ip (oY a m) (bg i) = harm (m / 3) (d_bR i 0 - nX a 0) (d_bR i 1 - nX a 1) (d_bR i 2 - nX a 2) * ∑ p ∈ range 11, qY a (rad m) p * ((bE i / (eY p + bE i)) ^ lof (m / 3) * ovl (eY p) (bE i) (bX i a))
  rw [oY, bg, HS_gs (by omega) peY (F.1 i hi), XA, pt_dist]; /-> ⊢ HH (m / 3) (pt (nX a)) (pt (d_bR i)) * ∑ i_1 ∈ range 11, qY a (rad m) i_1 * ((bE i / (eY i_1 + bE i)) ^ lof (m / 3) * ovl (eY i_1) (bE i) (∑ k ∈ range 3, (d_bR i k - nX a k) ^ 2)) = … -/ simp only [bX, HH, pt_apply, Fin.val_zero, Fin.val_one, Fin.val_two]
def oW (a m : ℕ) := HS (m/3) 2940 (qW a (rad m)) eW (XA a)
lemma t_oW (a m) : Trial (oW a m) := t_HS peW
lemma n_oW (a) {m} (hm : m < 27) : ip (oW a m) (oW a m) = nW a (rad m) := by
  rw [oW, HS_HS (by omega) (by omega) peW peW, if_pos rfl, ← rad_div]; /-> ⊢ ∑ i ∈ range 2940, qW a (rad m) i * ∑ j ∈ range 2940, qW a (rad m) j * hnorm (rad m / 3) (eW i + eW j) = nW a (rad m) -/ simp only [nW, hW]
lemma r_oW (F : Bas.Facts) (a) {m} (hm : m < 27) : er (oW a m) (PF (iW a m)) = rW a m := by
  rw [rW]; refine er_eq F (t_oW a m) (Nat.le_add_right _ _) (n_oW a hm) fun i hi => ?_
  --> i : ℕ;  hi : i < d_N
  --> ⊢ ip (oW a m) (bg i) = harm (m / 3) (d_bR i 0 - nX a 0) (d_bR i 1 - nX a 1) (d_bR i 2 - nX a 2) * ∑ p ∈ range 2940, qW a (rad m) p * ((bE i / (eW p + bE i)) ^ lof (m / 3) * ovl (eW p) (bE i) (bX i a))
  rw [oW, bg, HS_gs (by omega) peW (F.1 i hi), XA, pt_dist]; /-> ⊢ HH (m / 3) (pt (nX a)) (pt (d_bR i)) * ∑ i_1 ∈ range 2940, qW a (rad m) i_1 * ((bE i / (eW i_1 + bE i)) ^ lof (m / 3) * ovl (eW i_1) (bE i) (∑ k ∈ range 3, (d_bR i k - nX a k) ^ 2)) = … -/ simp only [bX, HH, pt_apply, Fin.val_zero, Fin.val_one, Fin.val_two]
def oG (a m : ℕ) := GS (m/3) 2310 (qG a m) eG (XA a)
lemma t_oG (a m) : Trial (oG a m) := t_GS peG
lemma n_oG (a) {m} (hm : m < 9) : ip (oG a m) (oG a m) = nG a m := by
  rw [oG, GS_GS (by omega) peG]; /-> ⊢ ∑ i ∈ range 2310, qG a m i * ∑ j ∈ range 2310, qG a m j * rnorm (m / 3) (eG i + eG j) = nG a m -/ simp only [nG, hG]
lemma r_oG (F : Bas.Facts) (a) {m} (hm : m < 9) : er (oG a m) (PF (iG a m)) = rG a m := by
  rw [rG]; refine er_eq F (t_oG a m) (Nat.le_add_right _ _) (n_oG a hm) fun i hi => ?_
  --> i : ℕ;  hi : i < d_N
  --> ⊢ ip (oG a m) (bg i) = ∑ p ∈ range 2310, qG a m p * (rpol (m / 3) ((bE i / (eG p + bE i)) ^ 2 * bX i a) (1 / (2 * (eG p + bE i))) * ovl (eG p) (bE i) (bX i a))
  rw [oG, bg, GS_gs (by omega) peG (F.1 i hi), XA, pt_dist]; /-> ⊢ ∑ i_1 ∈ range 2310, qG a m i_1 * (rpol (m / 3) ((bE i / (eG i_1 + bE i)) ^ 2 * ∑ k ∈ range 3, (d_bR i k - nX a k) ^ 2) (1 / (2 * (eG i_1 + bE i))) * ovl (eG i_1) (bE i) (∑ k ∈ range 3, (d_bR i k - nX a k) ^ 2)) = … -/ simp only [bX]
lemma vu_eq (a m) : (fun x => vM a m x * oU a 0 x) = oW a m := by
  ext x; rw [oU, Nat.zero_div, HS0, vM, HS, mul_assoc, RS_mul]; /-> x : Space  ⊢ HH (m / 3) (XA a) x * RS (210 * 14) (fun p => c4 a (rad m) (p / 14) * qU a (rad 0) (p % 14)) (fun p => e2 (p / 14) + eU (p % 14)) (XA a) x = oW a m x -/ rfl
lemma vy_eq (a) : (fun x => ∑ m ∈ range 27, vM a m x * oY a m x) = fun x => ∑ g ∈ range 9, oG a g x := by
  ext x
  --> x : Space  ⊢ ∑ m ∈ range 27, vM a m x * oY a m x = ∑ g ∈ range 9, oG a g x
  have e (m) : vM a m x * oY a m x = HH (m/3) (XA a) x^2 * RS 2310 (qG a (3*lof (m/3)+m%3)) eG (XA a) x := by
    rw [vM, oY, HS, HS, mul_mul_mul_comm, RS_mul, sq]; /-> ⊢ HH (m / 3) (XA a) x * HH (m / 3) (XA a) x * RS (210 * 11) (fun p => c4 a (rad m) (p / 11) * qY a (rad m) (p % 11)) (fun p => e2 (p / 11) + eY (p % 11)) (XA a) x = HH (m / 3) (XA a) x * HH (m / 3) (XA a) x * … -/ rfl
  obtain ⟨R, hR⟩ : ∃ R : ℕ → ℝ, ∀ g, RS 2310 (qG a g) eG (XA a) x = R g := ⟨_, fun _ => rfl⟩
  simp only [e, oG, GS, hR]
  --> ⊢ ∑ x_1 ∈ range 27, HH (x_1 / 3) (XA a) x ^ 2 * R (3 * lof (x_1 / 3) + x_1 % 3) = ∑ g ∈ range 9, (‖x - XA a‖ ^ 2) ^ (g / 3) * R g
  rw [sum_range_div_mod 9 3 fun h n => HH h (XA a) x^2 * R (3*lof h+n)]
  --> ⊢ ∑ i ∈ range 9, ∑ j ∈ range 3, HH i (XA a) x ^ 2 * R (3 * lof i + j) = …
  simp only [← mul_sum]; rw [sum_HH fun l => ∑ n ∈ range 3, R (3*l+n)]
  --> ⊢ ∑ l ∈ range 3, (‖x - XA a‖ ^ 2) ^ l * ∑ n ∈ range 3, R (3 * l + n) = …
  simp [sum_range_succ]; /-> ⊢ R 0 + R 1 + R 2 + ‖x - XA a‖ ^ 2 * (R 3 + R 4 + R 5) + (‖x - XA a‖ ^ 2) ^ 2 * (R 6 + R 7 + R 8) = R 0 + R 1 + R 2 + ‖x - XA a‖ ^ 2 * R 3 + ‖x - XA a‖ ^ 2 * R 4 + ‖x - XA a‖ ^ 2 * R 5 + (‖x - XA a‖ ^ 2) ^ 2 * R 6 + (‖x - XA a‖ ^ 2) ^ 2 * R 7 + (‖x - XA a‖ ^ 2) ^ 2 * R 8 -/ ring
lemma tr_dlt {n p q} (hp : p < n) (hq : q < n) (c) (D : ℕ → ℕ → ℝ) : ∑ i ∈ range n, ∑ j ∈ range n, dlt p q c i j * D i j = c * D p q := by
  simp [dlt, hp, hq]
lemma tr_FF (h : d_M + 320 ≤ d_nP) (D : ℕ → ℕ → ℝ) : ∑ i ∈ range d_nP, ∑ j ∈ range d_nP, FF i j * D i j =
    ∑ a ∈ range 5, (∑ g ∈ range 9, 1 * D (iG a g) (iU a 0) + ∑ m ∈ range 27, -1 * D (iW a m) (iY a m) + kU a * D (iU a 0) (iU a 0)) := by
  simp only [FF, sum_mul, sum_comm (t := range 5)]; refine sc fun a ha => ?_
  --> a : ℕ;  ha : a < 5
  --> ⊢ ∑ x ∈ range d_nP, ∑ x_1 ∈ range d_nP, (∑ g ∈ range 9, dlt (iG a g) (iU a 0) 1 x x_1 + ∑ m ∈ range 27, dlt (iW a m) (iY a m) (-1) x x_1 + dlt (iU a 0) (iU a 0) (kU a) x x_1) * D x x_1 = … + kU a * D (iU a 0) (iU a 0)
  simp only [add_mul, sum_add_distrib, sum_mul, sum_comm (t := range 9), sum_comm (t := range 27)]
  --> ⊢ ∑ y ∈ range 9, ∑ x ∈ range d_nP, ∑ x_1 ∈ range d_nP, dlt (iG a y) (iU a 0) 1 x x_1 * D x x_1 + ∑ y ∈ range 27, ∑ x ∈ range d_nP, ∑ x_1 ∈ range d_nP, dlt (iW a y) (iY a y) (-1) x x_1 * D x x_1 + ∑ x ∈ range d_nP, ∑ x_1 ∈ range d_nP, dlt (iU a 0) (iU a 0) (kU a) x x_1 * D x x_1 = …
  refine congrArg₂ _ (congrArg₂ _ (sc fun _ _ => ?_) (sc fun _ _ => ?_)) ?_ <;> apply tr_dlt <;> simp only [iU, iG, iW, iY] <;> omega
lemma one_body (F : Bas.Facts) (G : Cell.Facts) (K : Ker.Facts) (L : Low.Facts) (u) (hu : Test u) :
    d_mu * ∫ y, u y^2 ≤ form₁ VT u u + ∑ a ∈ range d_nP, ∑ b ∈ range d_nP, (FF a b + RM a b) * ((∫ y, PF a y * u y) * ∫ y, PF b y * u y) := by
  obtain ⟨⟨-, -, t0, t1, t2⟩, -, p, -⟩ := L
  --> t0 : 0 ≤ d_th;  t1 : d_th + 8 * ∑ a ∈ range 11, d_he a ≤ 1
  --> t2 : d_th * d_ms + d_mu ≤ ∑ a ∈ range 11, d_v0 a
  --> p : psd d_nP fun i j => d_th * YY i j + (FF i j + RM i j)
  have g := mul_le_mul_of_nonneg_left (goerisch F (coarse F G) hu.trial) t0
  --> g : (d_th * quad d_nP YY fun k => ip (PF k) u) ≤ d_th * form₁ VM u u
  have q := quad_nonneg p fun k => ip (PF k) u
  --> q : 0 ≤ quad d_nP (fun i j => d_th * YY i j + (FF i j + RM i j)) fun k => ip (PF k) u
  rw [quad_add, quad_mul] at q
  --> q : 0 ≤ (d_th * quad d_nP YY fun k => ip (PF k) u) + quad d_nP (fun i j => FF i j + RM i j) fun k => ip (PF k) u
  have w := w_VM F
  --> w : Weight VM
  have H := hardy_sum (fun a ha => (K.2.2.2.2.2.1 a ha).1) (V := fun x => d_th * VM x + d_mu) (by fun_prop) w_VT hu (ae_off.mono fun y hy => by
    --> y : Space;  hy : ∀ (a : ℕ), 0 < ‖y - XA a‖
    --> ⊢ d_th * VM y + d_mu ≤ VT y + ∑ a ∈ range 11, d_he a / ‖y - XA a‖ ^ 2
    have := VT_ge K F hy; simp only [VM]; /-> this : d_th * VV y + ∑ a ∈ range 11, d_v0 a ≤ VT y + ∑ a ∈ range 11, d_he a / ‖y - XA a‖ ^ 2  ⊢ d_th * (VV y + d_ms) + d_mu ≤ VT y + ∑ a ∈ range 11, d_he a / ‖y - XA a‖ ^ 2 -/ linarith)
  --> H : ∫ (x : Space), (d_th * VM x + d_mu) * u x ^ 2 ≤ (∫ (x : Space), VT x * u x ^ 2) + (4 * ∑ a ∈ range 11, d_he a) * KE u
  simp only [add_mul, mul_assoc] at H
  --> H : ∫ (x : Space), d_th * (VM x * u x ^ 2) + d_mu * u x ^ 2 ≤ (∫ (x : Space), VT x * u x ^ 2) + 4 * ((∑ a ∈ range 11, d_he a) * KE u)
  rw [integral_add (by fun_prop) (by fun_prop), integral_const_mul, integral_const_mul] at H
  --> H : (d_th * ∫ (a : Space), VM a * u a ^ 2) + d_mu * ∫ (a : Space), u a ^ 2 ≤ …
  rw [form₁_self w hu.trial, ← KE] at g; rw [form₁_self w_VT hu.trial, ← KE]
  --> g : (d_th * quad d_nP YY fun k => ip (PF k) u) ≤ d_th * (KE u / 2 + ∫ (x : Space), VM x * u x ^ 2)
  --> ⊢ d_mu * ∫ (y : Space), u y ^ 2 ≤ (KE u / 2 + ∫ (x : Space), VT x * u x ^ 2) + …
  have e : ∑ a ∈ range d_nP, ∑ b ∈ range d_nP, (FF a b + RM a b) * ((∫ y, PF a y * u y) * ∫ y, PF b y * u y) = quad d_nP (fun a b => FF a b + RM a b) fun k => ip (PF k) u :=
    sc fun _ _ => sc fun _ _ => by simp only [ip]; /-> x✝³ : ℕ;  x✝² : x✝³ < d_nP;  x✝¹ : ℕ;  x✝ : x✝¹ < d_nP  ⊢ (FF x✝³ x✝¹ + RM x✝³ x✝¹) * ((∫ (y : Space), PF x✝³ y * u y) * ∫ (y : Space), PF x✝¹ y * u y) = (∫ (y : Space), PF x✝³ y * u y) * (FF x✝³ x✝¹ + RM x✝³ x✝¹) * ∫ (y : Space), PF x✝¹ y * u y -/ ring
  have k : 0 ≤ KE u := integral_nonneg (gradSq_nn u)
  linarith [mul_le_mul_of_nonneg_right t1 k]
lemma atom (F : Bas.Facts) {Φ : Fock} (n : inner ℝ Φ Φ = 1) (a s) :
    (∑ g ∈ range 9, 1 * rd Φ s (PF (iG a g)) (PF (iU a 0)) + ∑ m ∈ range 27, -1 * rd Φ s (PF (iW a m)) (PF (iY a m)) + kU a * rd Φ s (PF (iU a 0)) (PF (iU a 0))) - (EM a + ER a) ≤
    ∑ m ∈ range 27, (rd Φ s (fun x => vM a m x * oY a m x) (oU a 0) - rd Φ s (fun x => vM a m x * oU a 0 x) (oY a m) + ip (oY a m) (oY a m) * (2.01+1/d_eps a-d_eps a)/2 * rd Φ s (oU a 0) (oU a 0)
      - (50 * ip (oY a m) (oU a 0)^2 + ip (oY a m) (oY a m) * (3.01+1/d_eps a) * ip (oU a 0) (oU a 0)/2)) := by
  have z : 0 < 27 := by omega
  have nu : ip (oU a 0) (oU a 0) = nU a 0 := by rw [n_oU a z, show rad 0 = 0 from rfl]
  have h1 := sle (n := 9) fun g hg => show 1 * rd Φ s (PF (iG a g)) (PF (iU a 0)) - |1| * (rG a g * √(nU a 0) + √(PP (iG a g) (iG a g)) * rU a 0) ≤ 1 * rd Φ s (oG a g) (oU a 0) by
    have := rd_err n s (t_oG a g) (t_oU a 0) (t_PF F (iG a g)) (t_PF F (iU a 0)) 1
    --> this : 1 * rd Φ s (PF (iG a g)) (PF (iU a 0)) - |1| * (er (oG a g) (PF (iG a g)) * √(ip (oU a 0) (oU a 0)) + √(ip (PF (iG a g)) (PF (iG a g))) * er (oU a 0) (PF (iU a 0))) ≤ 1 * rd Φ s (oG a g) (oU a 0)
    rw [r_oG F a hg, r_oU F a z, nu, PP_eq F] at this; /-> this : … - |1| * (rG a g * √(nU a 0) + √(PP (iG a g) (iG a g)) * rU a 0) ≤ 1 * rd Φ s (oG a g) (oU a 0) -/ exact this
  --> h1 : ∑ i ∈ range 9, (1 * rd Φ s (PF (iG a i)) (PF (iU a 0)) - |1| * (rG a i * √(nU a 0) + √(PP (iG a i) (iG a i)) * rU a 0)) ≤ ∑ i ∈ range 9, 1 * rd Φ s (oG a i) (oU a 0)
  have h2 := sle (n := 27) fun m hm => show -1 * rd Φ s (PF (iW a m)) (PF (iY a m)) - |(-1)| * (rW a m * √(nY a (rad m)) + √(PP (iW a m) (iW a m)) * rY a m) ≤ -1 * rd Φ s (oW a m) (oY a m) by
    have := rd_err n s (t_oW a m) (t_oY a m) (t_PF F (iW a m)) (t_PF F (iY a m)) (-1)
    --> this : -1 * rd Φ s (PF (iW a m)) (PF (iY a m)) - |(-1)| * (er (oW a m) (PF (iW a m)) * √(ip (oY a m) (oY a m)) + √(ip (PF (iW a m)) (PF (iW a m))) * er (oY a m) (PF (iY a m))) ≤ -1 * rd Φ s (oW a m) (oY a m)
    rw [r_oW F a hm, r_oY F a hm, n_oY a hm, PP_eq F] at this; /-> this : … - |(-1)| * (rW a m * √(nY a (rad m)) + √(PP (iW a m) (iW a m)) * rY a m) ≤ -1 * rd Φ s (oW a m) (oY a m) -/ exact this
  --> h2 : ∑ i ∈ range 27, (-1 * rd Φ s (PF (iW a i)) (PF (iY a i)) - |(-1)| * (rW a i * √(nY a (rad i)) + √(PP (iW a i) (iW a i)) * rY a i)) ≤ ∑ i ∈ range 27, -1 * rd Φ s (oW a i) (oY a i)
  have h3 := rd_err n s (t_oU a 0) (t_oU a 0) (t_PF F (iU a 0)) (t_PF F (iU a 0)) (kU a)
  --> h3 : kU a * rd Φ s (PF (iU a 0)) (PF (iU a 0)) - |kU a| * (er (oU a 0) (PF (iU a 0)) * √(ip (oU a 0) (oU a 0)) + √(ip (PF (iU a 0)) (PF (iU a 0))) * er (oU a 0) (PF (iU a 0))) ≤ kU a * rd Φ s (oU a 0) (oU a 0)
  rw [r_oU F a z, nu, PP_eq F] at h3
  --> h3 : … - |kU a| * (rU a 0 * √(nU a 0) + √(PP (iU a 0) (iU a 0)) * rU a 0) ≤ kU a * rd Φ s (oU a 0) (oU a 0)
  have k : ∑ m ∈ range 27, ip (oY a m) (oY a m) * (2.01+1/d_eps a-d_eps a)/2 = kU a := sc fun m hm => by rw [n_oY a hm]
  have e : ∑ m ∈ range 27, (50 * ip (oY a m) (oU a 0)^2 + ip (oY a m) (oY a m) * (3.01+1/d_eps a) * ip (oU a 0) (oU a 0)/2) = EM a := sc fun m hm => by
    --> m : ℕ;  hm : m < 27
    --> ⊢ 50 * ip (oY a m) (oU a 0) ^ 2 + … = 50 * oYU a m ^ 2 + nY a (rad m) * (3.01 + 1 / d_eps a) * nU a 0 / 2
    rw [n_oY a hm, nu, oY, oU, HS_HS (by omega) (by omega) peY peU]; /-> ⊢ 50 * (if m / 3 = 0 / 3 then ∑ i ∈ range 11, qY a (rad m) i * ∑ j ∈ range 14, qU a (rad 0) j * hnorm (lof (m / 3)) (eY i + eU j) else 0) ^ 2 + … = 50 * oYU a m ^ 2 + nY a (rad m) * (3.01 + 1 / d_eps a) * nU a 0 / 2 -/ rfl
  have v := rd_sum (Φ := Φ) (g := oU a 0) (n := 27) (f := fun m x => vM a m x * oY a m x) s fun m => by
    --> m : ℕ  ⊢ Trial fun x => vM a m x * oY a m x
    have : Trial (vM a m) := t_HS pe2
    have := t_oY a m; /-> this : Trial (oY a m) -/ fun_prop
  --> v : rd Φ s (fun x => ∑ i ∈ range 27, vM a i x * oY a i x) (oU a 0) = ∑ i ∈ range 27, rd Φ s (fun x => vM a i x * oY a i x) (oU a 0)
  rw [vy_eq, rd_sum s (t_oG a)] at v
  --> v : ∑ i ∈ range 9, rd Φ s (oG a i) (oU a 0) = ∑ i ∈ range 27, rd Φ s (fun x => vM a i x * oY a i x) (oU a 0)
  rw [sum_sub_distrib, e, sum_add_distrib, ← sum_mul, k, sum_sub_distrib, ← v]
  --> ⊢ … ≤ ∑ i ∈ range 9, rd Φ s (oG a i) (oU a 0) - ∑ x ∈ range 27, rd Φ s (fun x_1 => vM a x x_1 * oU a 0 x_1) (oY a x) + kU a * rd Φ s (oU a 0) (oU a 0) - EM a
  simp only [vu_eq, ER, sum_sub_distrib, abs_neg, abs_one, ← mul_sum] at h1 h2 ⊢
  --> h1 : 1 * ∑ i ∈ range 9, rd Φ s (PF (iG a i)) (PF (iU a 0)) - 1 * ∑ i ∈ range 9, … ≤ 1 * ∑ i ∈ range 9, rd Φ s (oG a i) (oU a 0)
  --> h2 : -1 * ∑ i ∈ range 27, rd Φ s (PF (iW a i)) (PF (iY a i)) - 1 * ∑ i ∈ range 27, … ≤ -1 * ∑ i ∈ range 27, rd Φ s (oW a i) (oY a i)
  --> ⊢ (long)
  linarith
theorem lower (F : Bas.Facts) (G : Cell.Facts) (K : Ker.Facts) (L : Low.Facts) : EK + 2 * (20 * d_mu - TR - ∑ a ∈ range 5, (EM a + ER a)) ≤ quantity := by
  refine (regular_molecule 40 20 nuclei).le_groundEnergy_iff_states.2 fun ψ ⟨s1, s2, hP, N⟩ => ?_
  --> ψ : (Fin 40 → Space) → ℝ;  x✝ : (molecule 40 20 nuclei).IsState ψ;  s1 : ContDiff ℝ (↑⊤) ψ
  --> s2 : HasCompactSupport ψ;  hP : (molecule 40 20 nuclei).Allowed ψ
  --> N : ∫ (x : Fin 40 → Space), ψ x ^ 2 = 1
  --> ⊢ EK + 2 * (20 * d_mu - TR - ∑ a ∈ range 5, (EM a + ER a)) ≤ (molecule 40 20 nuclei).energy ψ
  have hψ : Test ψ := ⟨s1, s2⟩
  change Pauli 20 ψ at hP
  have n : inner ℝ (embed 20 ψ) (embed 20 ψ) = 1 := by rw [inner_embed hP hψ.rapid hψ.rapid, ← N]; /-> ⊢ ∫ (x : Config 40), ψ x * ψ x = ∫ (x : Fin 40 → Space), ψ x ^ 2 -/ simp only [sq]
  have S (s) (hs : spinCount 40 20 s = 20) : 20 * d_mu - TR - ∑ i ∈ range d_nP, ∑ j ∈ range d_nP, FF i j * rd (embed 20 ψ) s (PF i) (PF j) ≤ ∑ i with spin 20 i = s, ((∫ x, gradSqOf i ψ x)/2 + ∫ x, VT (x i) * ψ x^2) := by
    have h := lift_spin (up := 20) s (by norm_num) hψ w_VT (fun a _ => (t_PF F a).rapid) (one_body F G K L)
    --> h : (↑(spinCount 40 20 s) * d_mu * ∫ (x : Config 40), ψ x ^ 2) - ∑ a ∈ range d_nP, ∑ b ∈ range d_nP, (FF a b + RM a b) * spinRdm₁ 20 ψ s (PF a) (PF b) ≤ ∑ i with spin 20 i = s, ((∫ (x : Config 40), gradSqOf i ψ x) / 2 + ∫ (x : Config 40), VT (x i) * ψ x ^ 2)
    have r := (sum_spinRdm₁_mem (M := RM) s hP hψ.rapid (fun a _ => (t_PF F a).rapid) (psd_gram d_nP (range d_nr) fun i k => d_RR k i)).2
    --> r : ∑ a ∈ range d_nP, ∑ b ∈ range d_nP, RM a b * spinRdm₁ 20 ψ s (PF a) (PF b) ≤ (∑ a ∈ range d_nP, ∑ b ∈ range d_nP, RM a b * ∫ (y : Space), PF a y * PF b y) * ∫ (x : Config 40), ψ x ^ 2
    simp only [N, ← ip.eq_1, PP_eq F] at r
    --> r : … ≤ (∑ x ∈ range d_nP, ∑ x_1 ∈ range d_nP, RM x x_1 * PP x x_1) * 1
    simp only [N, hs, add_mul, sum_add_distrib, rd, inner_destroy₁ _ hP hψ.rapid (t_PF F _).rapid (t_PF F _).rapid, TR] at h ⊢
    --> h : ↑20 * d_mu * 1 - (∑ x ∈ range d_nP, ∑ x_1 ∈ range d_nP, FF x x_1 * spinRdm₁ 20 ψ s (PF x) (PF x_1) + ∑ x ∈ range d_nP, ∑ x_1 ∈ range d_nP, RM x x_1 * spinRdm₁ 20 ψ s (PF x) (PF x_1)) ≤ ∑ x with spin 20 x = s, (∫ (x_1 : Config 40), gradSqOf x ψ x_1) / 2 + ∑ x with spin 20 x = s, ∫ (x_1 : Config 40), VT (x_1 x) * ψ x_1 ^ 2
    --> ⊢ 20 * d_mu - ∑ i ∈ range d_nP, ∑ j ∈ range d_nP, RM i j * PP i j - ∑ x ∈ range d_nP, ∑ x_1 ∈ range d_nP, FF x x_1 * spinRdm₁ 20 ψ s (PF x) (PF x_1) ≤ ∑ x with spin 20 x = s, (∫ (x_1 : Config 40), gradSqOf x ψ x_1) / 2 + ∑ x with spin 20 x = s, ∫ (x_1 : Fin 40 → Space), VT (x_1 x) * ψ x_1 ^ 2
    push_cast at h; /-> h : 20 * d_mu * 1 - … ≤ … -/ linarith
  have T := add_spins (S 0 rfl) (S 1 rfl)
  --> T : 20 * d_mu - TR - ∑ i ∈ range d_nP, ∑ j ∈ range d_nP, FF i j * rd (embed 20 ψ) 0 (PF i) (PF j) + (20 * d_mu - TR - ∑ i ∈ range d_nP, ∑ j ∈ range d_nP, FF i j * rd (embed 20 ψ) 1 (PF i) (PF j)) ≤ ∑ i, ((∫ (x : Config 40), gradSqOf i ψ x) / 2 + ∫ (x : Fin 40 → Space), VT (x i) * ψ x ^ 2)
  rw [tr_FF L.1.2.1, tr_FF L.1.2.1, sum_add_distrib (s := univ)] at T
  have Q := sle (n := 5) fun a ha => ((sle (n := 2) fun s _ => atom F n a s).trans_eq sum_comm).trans
    (sle (n := 27) fun m _ => mode hψ hP n (t_oU a 0) (t_oY a m) (v := vM a m) (t_HS pe2) (L.1.1 a ha) (cM a m))
  --> Q : ∑ i ∈ range 5, ∑ i_1 ∈ range 2, (∑ g ∈ range 9, 1 * rd (embed 20 ψ) i_1 (PF (iG i g)) (PF (iU i 0)) + ∑ m ∈ range 27, -1 * rd (embed 20 ψ) i_1 (PF (iW i m)) (PF (iY i m)) + kU i * rd (embed 20 ψ) i_1 (PF (iU i 0)) (PF (iU i 0)) - (EM i + ER i)) ≤ ∑ i ∈ range 5, ∑ i_1 ∈ range 27, (∫ (x : Config 40), (∑ i_2, vM i i_1 (x i_2) - cM i i_1) ^ 2 * ψ x ^ 2) / 2
  rw [sum_comm, sum_range_succ _ 1, sum_range_one, sum_sub_distrib, sum_sub_distrib] at Q
  have W := (regular_molecule 40 20 nuclei).weight
  --> W : Weight (molecule 40 20 nuclei).potential
  have w := w_VT
  --> w : Weight VT
  have sv (a m) : Slow (vM a m) := (t_HS pe2).slow
  have I1 (i) : Integrable fun x : Config 40 => VT (x i) * ψ x^2 := by fun_prop
  have I2 (a m) : Integrable fun x : Config 40 => (∑ i, vM a m (x i) - cM a m)^2 * ψ x^2/2 := by have := sv a m; /-> this : Slow (vM a m) -/ fun_prop
  have I3 (a) := integrable_finsetSum (range 27) fun m _ => I2 a m
  --> I3 : ∀ (a : ℕ), Integrable (fun a_1 => ∑ i ∈ range 27, (∑ i_1, vM a i (a_1 i_1) - cM a i) ^ 2 * ψ a_1 ^ 2 / 2) volume
  have I4 := integrable_finsetSum (range 5) fun a _ => I3 a
  --> I4 : Integrable (fun a => ∑ i ∈ range 5, ∑ i_1 ∈ range 27, (∑ i_2, vM i i_1 (a i_2) - cM i i_1) ^ 2 * ψ a ^ 2 / 2) volume
  have I5 := integrable_finsetSum univ fun i _ => I1 i
  --> I5 : Integrable (fun a => ∑ i, VT (a i) * ψ a ^ 2) volume
  have I0 : Integrable fun x => EK * ψ x^2 := by fun_prop
  have P := integral_mono_ae ((I0.fun_add I5).fun_add I4) (g := fun x => (molecule 40 20 nuclei).potential x * ψ x^2) (W.mul_rapid (by fun_prop)).integrable ((pot_le K).mono fun x h => by
    --> x : Config 40
    --> h : EK + ∑ i, VT (x i) + ∑ a ∈ range 5, ∑ m ∈ range 27, (∑ i, vM a m (x i) - cM a m) ^ 2 / 2 ≤ (molecule 40 20 nuclei).potential x
    --> ⊢ (fun i => EK * ψ i ^ 2 + ∑ i_1, VT (i i_1) * ψ i ^ 2 + ∑ i_1 ∈ range 5, ∑ i_2 ∈ range 27, (∑ i_3, vM i_1 i_2 (i i_3) - cM i_1 i_2) ^ 2 * ψ i ^ 2 / 2) x ≤ (fun x => (molecule 40 20 nuclei).potential x * ψ x ^ 2) x
    simpa only [add_mul, sum_mul, div_mul_eq_mul_div] using mul_le_mul_of_nonneg_right h (sq_nonneg (ψ x)))
  --> P : ∫ (x : Fin 40 → Space), EK * ψ x ^ 2 + ∑ i, VT (x i) * ψ x ^ 2 + ∑ i ∈ range 5, ∑ i_1 ∈ range 27, (∑ i_2, vM i i_1 (x i_2) - cM i i_1) ^ 2 * ψ x ^ 2 / 2 ≤ ∫ (x : Fin 40 → Space), (molecule 40 20 nuclei).potential x * ψ x ^ 2
  rw [integral_add (I0.fun_add I5) I4, integral_add I0 I5, integral_const_mul, N, integral_finsetSum _ fun i _ => I1 i, integral_finsetSum _ fun i _ => I3 i] at P
  --> P : (EK * 1 + ∑ i, ∫ (a : Config 40), VT (a i) * ψ a ^ 2) + ∑ i ∈ range 5, ∫ (a : Config 40), ∑ i_1 ∈ range 27, (∑ i_2, vM i i_1 (a i_2) - cM i i_1) ^ 2 * ψ a ^ 2 / 2 ≤ …
  simp only [integral_finsetSum _ fun m _ => I2 _ m, integral_div] at P
  --> P : … + ∑ x ∈ range 5, ∑ x_1 ∈ range 27, (∫ (a : Config 40), (∑ i, vM x x_1 (a i) - cM x x_1) ^ 2 * ψ a ^ 2) / 2 ≤ …
  rw [energy_eq W hψ.trial]; simp only [show ∀ i, (molecule 40 20 nuclei).mass i = 1 from fun _ => rfl, mul_one]
  --> ⊢ … ≤ ∑ x, (∫ (x_1 : Config 40), gradSqOf x ψ x_1) / 2 + ∫ (x : Fin 40 → Space), (molecule 40 20 nuclei).potential x * ψ x ^ 2
  linarith
end QM
end
end

-- Module Upper
def Upper.Facts : Prop :=
  (∀ «i» : ℕ, «i» < (Numerics.«uN») → ((0 : ℝ) < (Numerics.«uE» «i»))) ∧
  (∀ «i» : ℕ, «i» < (20 : ℕ) → ((0 : ℝ) < (Numerics.«uW» «i» «i»))) ∧
  ((Numerics.«EU») < (-(262.9625 : ℝ))) ∧
  True
section
noncomputable section
namespace QM
open Finset Numerics Real
lemma soft_eq {s : ℝ} (hs : 0 < s) (d) : soft s d = 2 / √(π*s) * boys 0 (d/s) := by
  unfold soft; split_ifs with h
  swap; /-> h : ¬1e-20 < d  ⊢ 2 / √(π * s) * boys 0 (d / s) = 2 / √(π * s) * boys 0 (d / s) -/ rfl
  --> h : 1e-20 < d  ⊢ erf √(d / s) / √d = 2 / √(π * s) * boys 0 (d / s)
  have hd : 0 < d := by linarith
  rw [sqrt_div hd.le, div_eq_inv_mul √d, ← softCoulomb_eq_erf _ (by positivity), softCoulomb_eq_boys, inv_pow, sq_sqrt hs.le, sq_sqrt hd.le, sqrt_mul pi_pos.le, ← div_eq_inv_mul]; /-> ⊢ 2 * (√s)⁻¹ / √π * boys 0 (d / s) = 2 / (√π * √s) * boys 0 (d / s) -/ ring
lemma gs_herm (p P x) : gs p P x = hermiteGauss p 0 (P - x) := by rw [hermiteGauss_zero, norm_sub_rev, gs]
lemma hc0 (p X) : hermiteCoulomb 0 p 0 X = boys 0 (p*‖X‖^2) := …  -- left out, as it's much like another proof
lemma gs_coul {p : ℝ} (h : 0 < p) (P C) : ∫ x, 1/‖x-C‖ * gs p P x = vol p * soft (1/p) (‖P-C‖^2) := by
  simp only [gs_herm]; rw [hermiteGauss_coulomb h, hc0, soft_eq (by positivity), vol, ← mul_assoc]
  --> ⊢ 2 * π / p * boys 0 (p * ‖P - C‖ ^ 2) = √(π / p) ^ 3 * (2 / √(π * (1 / p))) * boys 0 (‖P - C‖ ^ 2 / (1 / p))
  congr 1
  --> ⊢ 2 * π / p = √(π / p) ^ 3 * (2 / √(π * (1 / p)))
  · rw [pow_succ, sq_sqrt (by positivity), mul_one_div]; /-> ⊢ 2 * π / p = π / p * √(π / p) * (2 / √(π / p)) -/ field_simp
  --> ⊢ boys 0 (p * ‖P - C‖ ^ 2) = boys 0 (‖P - C‖ ^ 2 / (1 / p))
  · congr 1; /-> ⊢ p * ‖P - C‖ ^ 2 = ‖P - C‖ ^ 2 / (1 / p) -/ field_simp
lemma gs_rep {p q : ℝ} (h : 0 < p) (h' : 0 < q) (P Q) : ∫ x, ∫ y, gs p P x * gs q Q y / ‖x-y‖ = vol p * vol q * soft (1/p+1/q) (‖P-Q‖^2) := by
  simp only [gs_herm]; rw [hermiteGauss_repulsion h h', add_zero, hc0, soft_eq (by positivity), vol, vol]
  --> ⊢ 2 * π ^ 2 * √(π / (p + q)) / (p * q) * ((-1) ^ (0 0 + 0 1 + 0 2) * boys 0 (p * q / (p + q) * ‖P - Q‖ ^ 2)) = √(π / p) ^ 3 * √(π / q) ^ 3 * (2 / √(π * (1 / p + 1 / q)) * boys 0 (‖P - Q‖ ^ 2 / (1 / p + 1 / q)))
  simp only [Pi.zero_apply, add_zero, pow_zero, one_mul]; rw [← mul_assoc]
  --> ⊢ … * … = √(π / p) ^ 3 * √(π / q) ^ 3 * (2 / √(π * (1 / p + 1 / q))) * …
  congr 1
  --> ⊢ 2 * π ^ 2 * √(π / (p + q)) / (p * q) = √(π / p) ^ 3 * √(π / q) ^ 3 * (2 / √(π * (1 / p + 1 / q)))
  · rw [← sq_eq_sq₀ (by positivity) (by positivity)]
    --> ⊢ (2 * π ^ 2 * √(π / (p + q)) / (p * q)) ^ 2 = (√(π / p) ^ 3 * √(π / q) ^ 3 * (2 / √(π * (1 / p + 1 / q)))) ^ 2
    simp (disch := positivity) only [mul_pow, div_pow, pow_right_comm _ 3 2, sq_sqrt]; field_simp; /-> ⊢ q + p = p + q -/ ring
  --> ⊢ boys 0 (p * q / (p + q) * ‖P - Q‖ ^ 2) = boys 0 (‖P - Q‖ ^ 2 / (1 / p + 1 / q))
  · congr 1; field_simp; /-> ⊢ ‖P - Q‖ ^ 2 * (q + p) = (p + q) * ‖P - Q‖ ^ 2 -/ ring
lemma uS_symm (i j) : uS i j = uS j i := by simp only [uS, uD, ← pt_dist, ovl, add_comm, mul_comm, norm_sub_rev]
lemma uJ_1 (p q r s) : uJ p q r s = uJ r s p q := by simp only [uJ, ← pt_dist]; /-> ⊢ uS p q * uS r s * soft (uI p q + uI r s) (‖pt (uP p q) - pt (uP r s)‖ ^ 2) = uS r s * uS p q * soft (uI r s + uI p q) (‖pt (uP r s) - pt (uP p q)‖ ^ 2) -/ rw [norm_sub_rev, add_comm, mul_comm (uS _ _)]
lemma uJ_2 (p q r s) : uJ p q r s = uJ p q s r := by
  simp only [uJ, uI, uP, uS_symm r s, add_comm (uE r), add_comm (uE r * _)]
lemma uG_symm (i j) : uG i j = uG j i := by simp only [uG, mul_comm]
lemma uT_1 (p q r s) : uT p q r s = uT r s p q := by simp only [uT, uJ_1 p q, uG_symm p s, uG_symm q r, uG_symm p r, uG_symm q s]; /-> ⊢ (4 * uG p q * uG r s - uG s p * uG r q - uG r p * uG s q) * uJ r s p q = (4 * uG r s * uG p q - uG r q * uG s p - uG r p * uG s q) * uJ r s p q -/ ring
lemma uT_2 (p q r s) : uT p q r s = uT p q s r := by simp only [uT, uJ_2 p q r, uG_symm r s]; /-> ⊢ (4 * uG p q * uG s r - uG p s * uG q r - uG p r * uG q s) * uJ p q s r = (4 * uG p q * uG s r - uG p r * uG q s - uG p s * uG q r) * uJ p q s r -/ ring
lemma usum : ∑ p ∈ range uN, ∑ q ∈ range uN, ∑ r ∈ range uN, ∑ s ∈ range uN, uT p q r s = ∑ p ∈ range uN, ∑ r ∈ range (p+1), two p r * uB p r := by
  have S : ∀ (n : ℕ) (f : ℕ → ℕ → ℝ), _ → _ = ∑ i ∈ range n, ∑ j ∈ range (i+1), two i j * f i j := symsum
  --> S : ∀ (n : ℕ) (f : ℕ → ℕ → ℝ), (∀ i < n, ∀ j < n, f i j = f j i) → ∑ i ∈ range n, ∑ j ∈ range n, f i j = ∑ i ∈ range n, ∑ j ∈ range (i + 1), two i j * f i j
  trans ∑ p ∈ range uN, ∑ r ∈ range uN, ∑ q ∈ range (p+1), two p q * ∑ s ∈ range (r+1), two r s * uT p q r s
  --> ⊢ … = ∑ p ∈ range uN, ∑ r ∈ range uN, ∑ q ∈ range (p + 1), two p q * ∑ s ∈ range (r + 1), two r s * uT p q r s
  · rw [S _ _ fun p _ q _ => sc fun r _ => sc fun s _ => by rw [uT_1, uT_2, uT_1]]
    --> ⊢ ∑ i ∈ range uN, ∑ j ∈ range (i + 1), two i j * ∑ i_1 ∈ range uN, ∑ i_2 ∈ range uN, uT i j i_1 i_2 = …
    refine sc fun p _ => ?_
    --> p : ℕ;  x✝ : p < uN
    --> ⊢ ∑ j ∈ range (p + 1), two p j * ∑ i ∈ range uN, ∑ i_1 ∈ range uN, uT p j i i_1 = …
    rw [sum_comm]; refine sc fun q _ => ?_
    --> q : ℕ;  x✝ : q < p + 1
    --> ⊢ two p q * ∑ i ∈ range uN, ∑ i_1 ∈ range uN, uT p q i i_1 = ∑ x ∈ range uN, two p q * ∑ s ∈ range (x + 1), two x s * uT p q x s
    rw [S _ _ fun _ _ _ _ => uT_2 .., mul_sum]
  --> ⊢ ∑ p ∈ range uN, ∑ r ∈ range uN, ∑ q ∈ range (p + 1), two p q * ∑ s ∈ range (r + 1), two r s * uT p q r s = …
  rw [S]
  --> ⊢ ∑ i ∈ range uN, ∑ j ∈ range (i + 1), two i j * ∑ q ∈ range (i + 1), two i q * ∑ s ∈ range (j + 1), two j s * uT i q j s = …
  · exact sc fun p _ => sc fun r _ => by rw [uB, if_neg (by omega)]
  --> ⊢ ∀ i < uN, ∀ j < uN, ∑ q ∈ range (i + 1), two i q * ∑ s ∈ range (j + 1), two j s * uT i q j s = ∑ q ∈ range (j + 1), two j q * ∑ s ∈ range (i + 1), two i s * uT j q i s
  · intro p _ r _; simp only [mul_sum]; rw [sum_comm]; /-> p : ℕ;  a✝¹ : p < uN;  r : ℕ;  a✝ : r < uN  ⊢ ∑ y ∈ range (r + 1), ∑ x ∈ range (p + 1), two p x * (two r y * uT p x r y) = ∑ x ∈ range (r + 1), ∑ i ∈ range (p + 1), two r x * (two p i * uT r x p i) -/ exact sc fun _ _ => sc fun _ _ => by rw [uT_1]; /-> x✝² : x✝³ < r + 1;  x✝ : x✝¹ < p + 1  ⊢ two p x✝¹ * (two r x✝³ * uT r x✝³ p x✝¹) = two r x✝³ * (two p x✝¹ * uT r x✝³ p x✝¹) -/ ring
theorem upper (F : Upper.Facts) : quantity < -262.9625 := by
  obtain ⟨h1, h2, h3, -⟩ := F
  --> h1 : ∀ i < uN, 0 < uE i;  h2 : ∀ i < 20, 0 < uW i i;  h3 : EU < -262.9625
  let b := fun i => gs (uE i) (pt (uR i))
  have hb : ∀ i < uN, Trial (b i) := fun i hi => trial_gs (h1 i hi)
  have O : Orbitals 20 (combine uN b uU) := orbitals_of_gramSchmidt hb uS uC uW
    (fun p hp q hq => by rw [int_gs2 (add_pos (h1 p hp) (h1 q hq)), pt_dist]; /-> p : ℕ;  hp : p < uN;  q : ℕ;  hq : q < uN  ⊢ ovl (uE p) (uE q) (∑ k ∈ range 3, (uR p k - uR q k) ^ 2) = uS p q -/ rfl)
    (fun j _ i _ => by rw [uW]) (fun i p => by rw [uU]) h2
  obtain ⟨t, P, n⟩ := occupy_spec (N := 40) O O rfl
  --> t : Trial (occupy 40 20 (combine uN b uU) (combine uN b uU))
  --> P : Pauli 20 (occupy 40 20 (combine uN b uU) (combine uN b uU))
  --> n : ∫ (x : Config 40), occupy 40 20 (combine uN b uU) (combine uN b uU) x ^ 2 = 1
  refine (regular_molecule 40 20 nuclei).groundEnergy_lt ((smoothable_pauli 20).admits t P) ?_
  --> ⊢ (molecule 40 20 nuclei).energy (occupy 40 20 (combine uN b uU) (combine uN b uU)) < -262.9625 * ∫ (x : Config 40), occupy 40 20 (combine uN b uU) (combine uN b uU) x ^ 2
  rw [n, mul_one, ← form_self, (elements_molecule 40 20 nuclei).density (P := uG) (Q := uG) hb O O rfl (fun _ _ => rfl) (fun _ _ => rfl)]
  --> ⊢ nuclearRepulsion nuclei + ∑ p ∈ range uN, ∑ q ∈ range uN, (uG p q + uG p q) * form₁ (fun y => -(List.map (fun n => n.1 / ‖y - n.2‖) nuclei).sum) (b p) (b q) + (∑ p ∈ range uN, ∑ q ∈ range uN, ∑ r ∈ range uN, ∑ s ∈ range uN, ((uG p q + uG p q) * (uG r s + uG r s) - uG p s * uG q r - uG p s * uG q r) * ∫ (y : Space) (z : Space), (b p * b q) y * (b r * b s) z / ‖y - z‖) / 2 < -262.9625
  refine lt_of_eq_of_lt ?_ h3
  --> ⊢ nuclearRepulsion nuclei + ∑ p ∈ range uN, ∑ q ∈ range uN, (uG p q + uG p q) * form₁ (fun y => -(List.map (fun n => n.1 / ‖y - n.2‖) nuclei).sum) (b p) (b q) + (∑ p ∈ range uN, ∑ q ∈ range uN, ∑ r ∈ range uN, ∑ s ∈ range uN, ((uG p q + uG p q) * (uG r s + uG r s) - uG p s * uG q r - uG p s * uG q r) * ∫ (y : Space) (z : Space), (b p * b q) y * (b r * b s) z / ‖y - z‖) / 2 = EU
  rw [EU, Enuc_eq, ← usum]
  --> ⊢ Enuc + … + … = Enuc + ∑ p ∈ range uN, ∑ q ∈ range uN, (uG p q + uG p q) * uH p q + (∑ p ∈ range uN, ∑ q ∈ range uN, ∑ r ∈ range uN, ∑ s ∈ range uN, uT p q r s) / 2
  congr 2
  --> ⊢ ∑ p ∈ range uN, ∑ q ∈ range uN, (uG p q + uG p q) * form₁ (fun y => -(List.map (fun n => n.1 / ‖y - n.2‖) nuclei).sum) (b p) (b q) = ∑ p ∈ range uN, ∑ q ∈ range uN, (uG p q + uG p q) * uH p q
  · refine sc fun p hp => sc fun q hq => ?_
    --> p : ℕ;  hp : p < uN;  q : ℕ;  hq : q < uN  ⊢ … = (uG p q + uG p q) * uH p q
    have pq := add_pos (h1 p hp) (h1 q hq)
    --> pq : 0 < uE p + uE q
    congr 1; simp only [nuc_sum, b]
    --> ⊢ form₁ (fun y => -∑ a ∈ range 11, nZ a / ‖y - XA a‖) (gs (uE p) (pt (uR p))) (gs (uE q) (pt (uR q))) = uH p q
    have := trial_gs (A := pt (uR p)) (h1 p hp); have := trial_lg (A := pt (uR p)) (h1 p hp); have tq := trial_gs (A := pt (uR q)) (h1 q hq)
    --> this✝ : Trial (gs (uE p) (pt (uR p)));  this : Trial (lg (uE p) (pt (uR p)))
    --> tq : Trial (gs (uE q) (pt (uR q)))
    rw [form_gs (h1 p hp) (by fun_prop) tq]
    --> ⊢ ∫ (x : Space), (lg (uE p) (pt (uR p)) x + (-∑ a ∈ range 11, nZ a / ‖x - XA a‖) * gs (uE p) (pt (uR p)) x) * gs (uE q) (pt (uR q)) x = uH p q
    simp only [add_mul, neg_mul, sum_mul, mul_assoc, div_eq_mul_one_div (nZ _)]
    --> ⊢ ∫ (x : Space), lg (uE p) (pt (uR p)) x * gs (uE q) (pt (uR q)) x + -∑ x_1 ∈ range 11, nZ x_1 * (1 / ‖x - XA x_1‖ * (gs (uE p) (pt (uR p)) x * gs (uE q) (pt (uR q)) x)) = uH p q
    rw [integral_add (by fun_prop) (by fun_prop), integral_neg, integral_finsetSum _ (fun _ _ => by fun_prop)]
    --> ⊢ (∫ (a : Space), lg (uE p) (pt (uR p)) a * gs (uE q) (pt (uR q)) a) + -∑ i ∈ range 11, ∫ (a : Space), nZ i * (1 / ‖a - XA i‖ * (gs (uE p) (pt (uR p)) a * gs (uE q) (pt (uR q)) a)) = uH p q
    simp only [integral_const_mul, int_lg pq, pull pq, gs_coul pq, pc_pt, XA, pt_dist]
    --> ⊢ kinf (uE p * uE q / (uE p + uE q)) (∑ k ∈ range 3, (uR p k - uR q k) ^ 2) * ovl (uE p) (uE q) (∑ k ∈ range 3, (uR p k - uR q k) ^ 2) + -∑ i ∈ range 11, nZ i * (rexp (-(uE p * uE q / (uE p + uE q)) * ∑ k ∈ range 3, (uR p k - uR q k) ^ 2) * (vol (uE p + uE q) * soft (1 / (uE p + uE q)) (∑ k ∈ range 3, ((uE p * uR p k + uE q * uR q k) / (uE p + uE q) - nX i k) ^ 2))) = uH p q
    rw [uH, mul_sub, mul_sum _ _ (uS _ _), sub_eq_add_neg]; congr 1
    --> ⊢ … = uS p q * kinf (uE p * uE q / (uE p + uE q)) (uD p q)
    · exact mul_comm _ _
    --> ⊢ … = -∑ i ∈ range 11, uS p q * (nZ i * soft (uI p q) (∑ k ∈ range 3, (uP p q k - nX i k) ^ 2))
    · congr 1; /-> ⊢ ∑ i ∈ range 11, nZ i * (rexp (-(uE p * uE q / (uE p + uE q)) * ∑ k ∈ range 3, (uR p k - uR q k) ^ 2) * (vol (uE p + uE q) * soft (1 / (uE p + uE q)) (∑ k ∈ range 3, ((uE p * uR p k + uE q * uR q k) / (uE p + uE q) - nX i k) ^ 2))) = ∑ i ∈ range 11, uS p q * (nZ i * soft (uI p q) (∑ k ∈ range 3, (uP p q k - nX i k) ^ 2)) -/ exact sc fun a _ => by simp only [uS, ovl, uD, uI, uP]; /-> a : ℕ;  x✝ : a < 11  ⊢ nZ a * (… * (vol (uE p + uE q) * soft (1 / (uE p + uE q)) (∑ k ∈ range 3, (… - nX a k) ^ 2))) = rexp (-(uE p * uE q / (uE p + uE q)) * ∑ k ∈ range 3, (uR p k - uR q k) ^ 2) * vol (uE p + uE q) * (nZ a * soft (1 / (uE p + uE q)) (∑ k ∈ range 3, ((uE p * uR p k + uE q * uR q k) / (uE p + uE q) - nX a k) ^ 2)) -/ ring
  --> ⊢ ∑ p ∈ range uN, … = ∑ p ∈ range uN, …
  · refine sc fun p hp => sc fun q hq => ?_
    --> p : ℕ;  hp : p < uN;  q : ℕ;  hq : q < uN
    --> ⊢ ∑ r ∈ range uN, ∑ s ∈ range uN, ((uG p q + uG p q) * (uG r s + uG r s) - uG p s * uG q r - uG p s * uG q r) * ∫ (y : Space) (z : Space), (b p * b q) y * (b r * b s) z / ‖y - z‖ = ∑ r ∈ range uN, ∑ s ∈ range uN, uT p q r s
    have pq := add_pos (h1 p hp) (h1 q hq)
    --> pq : 0 < uE p + uE q
    trans ∑ r ∈ range uN, ∑ s ∈ range uN, (uT p q r s + (uG p r * uG q s * uJ p q r s - uG p s * uG q r * uJ p q s r))
    swap
    --> ⊢ ∑ r ∈ range uN, ∑ s ∈ range uN, (uT p q r s + (uG p r * uG q s * uJ p q r s - uG p s * uG q r * uJ p q s r)) = …
    · simp only [sum_add_distrib, sum_sub_distrib]; rw [sum_comm (f := fun r s => uG p r * uG q s * uJ p q r s)]; /-> ⊢ ∑ x ∈ range uN, ∑ x_1 ∈ range uN, uT p q x x_1 + (∑ y ∈ range uN, ∑ x ∈ range uN, uG p x * uG q y * uJ p q x y - ∑ x ∈ range uN, ∑ x_1 ∈ range uN, uG p x_1 * uG q x * uJ p q x_1 x) = ∑ x ∈ range uN, ∑ x_1 ∈ range uN, uT p q x x_1 -/ ring
    --> ⊢ … = ∑ r ∈ range uN, ∑ s ∈ range uN, (uT p q r s + (uG p r * uG q s * uJ p q r s - uG p s * uG q r * uJ p q s r))
    refine sc fun r hr => sc fun s hs => ?_
    --> r : ℕ;  hr : r < uN;  s : ℕ;  hs : s < uN  ⊢ … = uT p q r s + …
    have rs := add_pos (h1 r hr) (h1 s hs)
    --> rs : 0 < uE r + uE s
    have : ∫ y, ∫ z, (b p * b q) y * (b r * b s) z / ‖y-z‖ = uJ p q r s := by
      have e (a b c d e : ℝ) : a*b*(c*d)/e = a*c*(b*d/e) := by ring
      simp only [Pi.mul_apply, b, gs_mul pq, gs_mul rs, e, integral_const_mul, gs_rep pq rs, pc_pt, pt_dist, uJ, uS, ovl, uD, uI, uP]; ring
    rw [this, uJ_2 p q s, uT]; /-> ⊢ … * uJ p q r s = (4 * uG p q * uG r s - uG p s * uG q r - uG p r * uG q s) * uJ p q r s + (uG p r * uG q s * uJ p q r s - uG p s * uG q r * uJ p q r s) -/ ring
end QM
end
end

-- Module Main
theorem Facts.Com (h : _root_.Facts) : Com.Facts :=
  ⟨h.1, trivial⟩
theorem Facts.Bas (h : _root_.Facts) : Bas.Facts :=
  ⟨h.2.1, h.2.2.1, h.2.2.2.1, h.2.2.2.2.1, trivial⟩
theorem Facts.Fun (h : _root_.Facts) : Fun.Facts :=
  ⟨h.2.2.2.2.2.1, trivial⟩
theorem Facts.Cell (h : _root_.Facts) : Cell.Facts := …  -- left out, as it's much like another proof
theorem Facts.Ons (h : _root_.Facts) : Ons.Facts :=
  ⟨h.2.2.2.2.2.2.2.2.2.2.2.2.2.2.2.2.1, trivial⟩
theorem Facts.Ker (h : _root_.Facts) : Ker.Facts := …  -- left out, as it's much like another proof
theorem Facts.Low (h : _root_.Facts) : Low.Facts :=
  ⟨h.2.2.2.2.2.2.2.2.2.2.2.2.2.2.2.2.2.2.2.2.2.2.2.1, h.2.2.2.2.2.2.2.2.2.2.2.2.2.2.2.2.2.2.2.2.2.2.2.2.1, h.2.2.2.2.2.2.2.2.2.2.2.2.2.2.2.2.2.2.2.2.2.2.2.2.2.1, trivial⟩
theorem Facts.Upper (h : _root_.Facts) : Upper.Facts :=
  ⟨h.2.2.2.2.2.2.2.2.2.2.2.2.2.2.2.2.2.2.2.2.2.2.2.2.2.2.1, h.2.2.2.2.2.2.2.2.2.2.2.2.2.2.2.2.2.2.2.2.2.2.2.2.2.2.2.1, h.2.2.2.2.2.2.2.2.2.2.2.2.2.2.2.2.2.2.2.2.2.2.2.2.2.2.2.2.1, trivial⟩
section
theorem main : Facts → Claim (-290.608) ∧ ¬Claim (-262.9625) := fun h =>
  ⟨le_trans h.Low.2.1 (QM.lower h.Bas h.Cell h.Ker h.Low), not_le.2 (QM.upper h.Upper)⟩
end
```
